# How far a bosonic atom can be overcharged: bounds proved in Lean

## Problem

I want a rigorous lower bound on the nuclear charge per particle that a very large negative ion would need in order to be bound, if electrons were bosons. Such an atom could hold about 21% more particles than its nuclear charge, which shows that real atoms owe their near neutrality to the Pauli principle, and not to electrostatics alone. I want one proof that, for every large enough N and every real charge Z with 0 < Z ≤ bound × N, N + 1 bosons have no lower an energy than N. They have the electron's mass and charge. The Hamiltonian is the nonrelativistic Coulomb one, with a fixed point nucleus, in atomic units. The known value, from the theorems of Benguria and Lieb and of Solovej, with my own solution of the Hartree equation, is 0.82816101.

## Result

The exact value is 0.828161008497478659698998561282978237024517871644440512332313168541093116227640… The proved lower and upper bounds agree to 11199 decimal places. The bounds differ by 1.2e-11200 of the upper one. The known value quoted above is only approximate.

## The claim in Lean 4

```lean
import Mathlib

open MeasureTheory

abbrev Space := EuclideanSpace ℝ (Fin 3)

/-- The Coulomb energy of electrons at `x`, among nuclei given as (charge, position). -/
noncomputable def potential {N : ℕ} (nuclei : List (ℝ × Space)) (x : Fin N → Space) : ℝ :=
  ∑ i, ((∑ j ∈ Finset.Iio i, 1 / ‖x i - x j‖) - (nuclei.map fun n => n.1 / ‖x i - n.2‖).sum)

noncomputable def kinetic {N : ℕ} (ψ : (Fin N → Space) → ℝ) (x : Fin N → Space) : ℝ :=
  ∑ i, ∑ k, fderiv ℝ ψ x (Pi.single i (EuclideanSpace.single k 1)) ^ 2 / 2

/-- `ψ` is a normalised state of `N` bosons. -/
def IsState (N : ℕ) (ψ : (Fin N → Space) → ℝ) : Prop :=
  ContDiff ℝ (⊤ : ℕ∞) ψ ∧ HasCompactSupport ψ ∧
    (∀ i j : Fin N, ∀ x, ψ (x ∘ Equiv.swap i j) = ψ x) ∧ ∫ x, ψ x ^ 2 = 1

noncomputable def energy {N : ℕ} (nuclei : List (ℝ × Space)) (ψ : (Fin N → Space) → ℝ) : ℝ :=
  ∫ x, (kinetic ψ x + potential nuclei x * ψ x ^ 2)

/-- Around a nucleus of charge `Z`, `N + 1` bosons have no lower an energy than `N` do. -/
def ExtraBosonUnbound (N : ℕ) (Z : ℝ) : Prop :=
  ∀ E, (∀ φ, IsState N φ → E ≤ energy [(Z, !₂[0, 0, 0])] φ) →
    ∀ ψ, IsState (N + 1) ψ → E ≤ energy [(Z, !₂[0, 0, 0])] ψ

/-- For every large enough `N`, no nucleus of charge up to `bound * N` binds one boson more than `N`. -/
def Claim (bound : ℝ) : Prop :=
  ∀ᶠ N : ℕ in Filter.atTop, ∀ Z : ℝ, 0 < Z → Z ≤ bound * N → ExtraBosonUnbound N Z
```

## Numerical facts

These assertions were checked in ball arithmetic. The proof assumes them, as the proposition `Facts` about exact real numbers, with their definitions in the namespace `Numerics`. A body of `...` stands for an array in the certificate.

```python
# A piecewise power series solution of the critical Hartree equation, r y'' = 2 W y and r W'' = -y^2.
# solver/README.md explains this file.
bits = 16384

def order() -> Nat: ...
def pieces() -> Nat: ...
def digits() -> Nat: ...
def turns() -> Nat: ...                                 # A limb has 48 * turns() bits.
def lam(j: Nat) -> Real: ...
def initial(j: Nat, c: Nat, k: Nat, i: Nat) -> Real: ...
def limbs(j: Nat, B: Nat) -> Nat: ...                   # How many exact limbs the numbers of block B have.
def lowest(j: Nat, B: Nat, c: Nat, l: Nat) -> Nat: ...  # Limb l is a multiple of 2^(96 - lowest).
def width(j: Nat, B: Nat, c: Nat, l: Nat) -> Nat: ...   # It has at most 63 * width bits.
def drop(j: Nat, B: Nat, c: Nat, l: Nat) -> Nat: ...    # Where to shorten a factor of limb l.
def spread(t: Nat, a: Nat, i: Nat) -> Real: ...
def gather(r: Nat, t: Nat, i: Nat) -> Real: ...
def weigh(t: Nat, i: Nat) -> Real: ...

n = order()
J = pieces()
delta = real(10) ** 50 * (1 / 4) ** n

# ---- Rounding a ball to an exact integer. The proof uses no property of these functions. ----

@table(40000)
def two(e: Nat) -> Real:
    return real(2) ** e

@table(40000)
def half(e: Nat) -> Real:
    return (1 / 2) ** e

# This does nothing to a real number, but it shortens the midpoint of a ball, which makes products faster.
def short(x: Real, big: Real) -> Real:
    return x + big - big

unit = two(16384 - 60)
offset = two(63) + 0.5
inverse = short(1 / pi, two(16384 - 200 - 12 * turns()))
circle = short(pi, two(16384 - 200 - 48 * turns()))

def search(x: Real, low: Nat, step: Nat) -> Nat:
    return low if step == 0 else search(x, low if x < low + step else low + step, step // 2)

def nearest(x: Real, size: Nat) -> Real:
    top = 0 if size <= 1 else nearest(short(x * half(63 * (size // 2)), unit), size - size // 2) * two(63 * (size // 2))
    return (top + nearest(x - top, size // 2) if 1 < size else 0 if abs(x) < 0.5 else
            search(short(x + offset, unit), 0, 9223372036854775808) - two(63))

# Four cores each take a quarter of the digits. The arctangent of the tangent removes the digits above those.
def quarter(y: Real, low: Nat, high: Nat) -> Real:
    angle = short(y * half(63 * high), unit * half(63 * (high - low)))
    return nearest(short(arctan(sin(angle) / cos(angle)) * inverse * two(63 * (high - low)), unit), high - low) * two(63 * low)

def chop(x: Real, low: Nat, size: Nat) -> Real:
    grid = two(96) * (1 / 2) ** low
    z = short(x * (half(96) * real(2) ** low), unit)
    y = z * circle
    return 0 if size == 0 or abs(z) < 0.5 else grid * sum(
        quarter(y, size * i // 4, size * (i + 1) // 4) if i < 4 else 0 for i in range(8))

@table(J + 1, (n + 15) // 48 + 1, 2, 8)
def cut(j: Nat, B: Nat, c: Nat, l: Nat) -> Real:
    return two(16384) * (1 / 2) ** drop(j, B, c, l)

# ---- Toom-Cook multiplication of blocks of 48 coefficients, with 95 products. ----

@table(95, 48)
def E(t: Nat, a: Nat) -> Real:
    return sum(spread(t, a, i) * two(48 * i) for i in range(12))

@table(96, 95)
def L(r: Nat, t: Nat) -> Real:
    return sum(gather(r, t, i) * two(48 * i) for i in range(12))

@table(96)
def weight(t: Nat) -> Real:
    return sum(weigh(t, i) * two(48 * i) for i in range(12))

common = weight(95)
assert 0 < common and all(sum(L(r, t) * weight(t) * E(t, a) * E(t, b) for t in range(95)) == (common if a + b == r else 0)
                          for r in range(96) for a in range(48) for b in range(48))

# ---- The series. ----
# Piece 0 has r = 3/4 + 3 x, and its series c = 0, 1 are y and W.
# The others have r = centre ((1 + lam x) / (1 - lam x))^2, and their series are r y and r W. Always |x| <= 1/4.
# The sum over i of band(j, k, i) times coefficient k - i is source(j, c) times coefficient k - 2 of W y or y^2 / 2.

def band(j: Nat, k: Nat, i: Nat) -> Real:
    return (k * (k - 1) if i == 0 else
            (4 * (k - 1) * (k - 2) if i == 1 else 0) if j == 0 else
            -12 * lam(j) * (k - 1) if i == 1 else
            lam(j) ** 2 * (32 - 2 * real(k - 2) ** 2) if i == 2 else
            12 * lam(j) ** 3 * (k - 3) if i == 3 else
            lam(j) ** 4 * (k - 3) * (k - 4))

def source(j: Nat, c: Nat) -> Real:
    return (24 if j == 0 else 32 * lam(j) ** 2) * (1 if c == 0 else -1)

def start(j: Nat, c: Nat, k: Nat, w: Nat) -> Real:
    return sum(initial(j, c, k, w * turns() + i) * two(48) * (1 / 2) ** (48 * (w * turns() + i))
               for i in range(turns() if w < limbs(j, 0) else 3 * turns()))

def place(k: Nat) -> Nat:
    return 429 * ((k + 14) // 48) + (286 + 3 * ((k + 14) % 48))

# The numbers are longer than any ball, so each takes several slots w, in one of two ways.
#   Split: slot 2 l + 1 is an exact limb, and slot 2 l is what is left of the number before limb l is taken away.
#   Raw:   the slots add up to the number, and all but the last are exact.
# Block B has 429 places p. They hold, in this order:
#   95 split Toom images of the 48 coefficients from 64 + 48 (B - 3) on,
#   95 raw running sums for Winograd's trick, and 95 raw convolutions of images,
#   for each of 48 coefficients, a raw multiple of it, the coefficient itself, split, and its raw running sum.
@table(J + 1, place(n + 1) + 1, 2, 11)
def T(j: Nat, p: Nat, c: Nat, w: Nat) -> Real:
    B = p // 429
    s = p % 429
    K = limbs(j, B)
    r = (s - 285) // 3
    k = 48 * B + r - 14

    # The places of the sequence in hand, which is either of images or of coefficients.
    def item(x: Nat) -> Nat:
        return 429 * (x + 3) + s % 95 if s < 285 else place(x)

    def scaled(x: Real, q: Nat, v: Nat) -> Real:
        return x * T(j, q, c, v) if q < p else 0

    def own(v: Nat) -> Real:
        return T(j, p, c, v) if v < w else 0

    def both(q1: Nat, q2: Nat, e: Nat, v: Nat) -> Real:
        return T(j, q1, e, v) + T(j, q2, e, v) if q1 < p and q2 < p else 0

    # Slot w of (q1 + q2) (q3 + q4). Place 0 holds zero.
    def times(q1: Nat, q2: Nat, q3: Nat, q4: Nat) -> Real:
        return (sum(both(q1, q2, 0, 2 * l + 1) * both(q3, q4, 1 - c, 2 * (w - l) + 1) for l in range(w + 1)) if w < K else
                sum(both(q1, q2, 0, 2 * l + 1) * short(both(q3, q4, 1 - c, 2 * (K - l)), cut(j, B, c, l)) for l in range(K))
                + short(both(q1, q2, 0, 2 * K), cut(j, B, c, 0)) * short(both(q3, q4, 1 - c, 0), cut(j, B, c, K)))

    def running(x: Nat) -> Real:
        q = item(x) + (95 if s < 285 else 1)
        return scaled(1, q, w) if w < K else sum(scaled(1, q, K + l) for l in range(limbs(j, q // 429) + 1 - K))

    def extend(x: Nat) -> Real:
        return 0 if K < w else times(item(x - c), 0, item(x), 0) + (running(x - (c + 1)) if c < x else 0)

    # The outermost pairs of terms of a convolution that ends at item `last`. Winograd's trick gets two products from
    # one, and the running sums remove the excess. Each long sum is dealt into 8 hands h, which run in parallel.
    def convolve(last: Nat, pairs: Nat, h: Nat) -> Real:
        groups = min(pairs, (last + 1) // 2) // (c + 1)
        done = (c + 1) * groups
        return (sum(times(item((c + 1) * (8 * i + h)), item(last - (c + 1) * (8 * i + h) - c),
                          item((c + 1) * (8 * i + h) + c), item(last - (c + 1) * (8 * i + h))) for i in range((groups + 7 - h) // 8))
                + (sum(times(item(done + i), 0, item(last - (done + i)), 0) * ((1 / 2) ** c if 2 * (done + i) == last else 1)
                       for i in range(pairs - done))
                   - (0 if groups == 0 else running(done - 1) + running(last) - running(last - done)) if h == 0 else 0))

    return (
        (0 if B < 3 or 2 * K < w else
         sum(scaled(E(s, 8 * i + h), place(64 + 48 * (B - 3) + (8 * i + h)), w) for h in range(8) for i in range((48 + 7 - h) // 8))
         ) if s < 95 else
        extend(B - 3) if s < 190 else
        (0 if K < w else weight(s - 190) * sum(convolve(B - 3, (B - 1) // 2, h) for h in range(8))) if s < 285 else
        (0 if limbs(j, B - 1) < w else
         start(j, c, k, w) if k < 2 else
         source(j, c) * sum(
             (0 if K < w else common * convolve(k - 2, min(64, k // 2), h))
             + sum(scaled(L(r, 8 * i + h), 429 * B + (190 + (8 * i + h)), w)
                   + scaled(L(r + 48, 8 * i + h), 429 * (B - 1) + (190 + (8 * i + h)), w) for i in range((95 + 7 - h) // 8))
             for h in range(8))
         - (0 if K < w else common * sum(scaled(band(j, k, i + 1), place(k - (i + 1)), 2 * w + 1 if w < K else 2 * w) for i in range(4)))
         ) if s % 3 == 0 else
        extend(k) if s % 3 == 2 else
        0 if 2 * K < w else
        chop(own(w - 1), lowest(j, B, c, w // 2), width(j, B, c, w // 2)) if w % 2 == 1 else
        sum(scaled(1, p - 1, l) - ((1 if k < 2 else common * band(j, k, 0)) * own(2 * l + 1)) for l in range(limbs(j, B - 1) + 1))
        / (1 if k < 2 else common * band(j, k, 0)))

assert 800 <= n and n <= 40000 and 1 <= J and J < 99
assert all(1 / 16 <= lam(j + 1) and lam(j + 1) <= 1 for j in range(J))
assert all(limbs(j, B + 1) <= limbs(j, B) for j in range(J + 1) for B in range((n + 15) // 48))

# Coefficient k of the d-th derivative in x. They are bounded, so each truncated series nearly solves the equation.
def coef(j: Nat, c: Nat, d: Nat, k: Nat) -> Real:
    return short(T(j, place(k), c, 0), unit) if d == 0 else coef(j, c, d - 1, k + 1) * (k + 1)

assert all(abs(coef(j, c, d, k)) <= real(10) ** 20 for j in range(J + 1) for c in range(2) for d in range(3) for k in range(n + 2 - d))

# Piece j ends at r = above(j) / below(j).
def above(j: Nat) -> Real:
    return 3 / 2 * prod((4 + lam(i + 1)) ** 4 for i in range(j))

def below(j: Nat) -> Real:
    return prod((4 - lam(i + 1)) ** 4 for i in range(j))

assert 3 <= above(J) / below(J) and above(J) / below(J) + 1 <= 1000000000
assert all(sum(abs(coef(j, c, d, k)) * (1 / 4) ** k for k in range(n + 2 - d)) <= 100 * (above(j - 1) / below(j - 1))
           for j in range(J + 1) for c in range(2) for d in range(2))

# The potential is already repulsive at the centre of piece 1. This gives the spectral gap.
middle = 3 / 2 * ((4 + lam(1)) / (4 - lam(1))) ** 2
assert middle <= 3.3 and 0.05 * middle <= coef(1, 1, 0, 0)

# ---- The pieces nearly join. ----

# The words add up to the critical number of particles per unit charge, minus 1.
def excess(w: Nat) -> Real:
    return (real(213056138602878806543614…(2283 characters)) * (1 / 2) ** 7584 if w == 0 else
            real(471525677299176348355520…(2312 characters)) * (1 / 2) ** 15264 if w == 1 else
            real(500382506799174469210755…(2312 characters)) * (1 / 2) ** 22944 if w == 2 else
            real(130110039261380278485518…(2312 characters)) * (1 / 2) ** 30624 + real(386998479999173655987008…(2312 characters)) * (1 / 2) ** 38304 + real(449207438117177402990376…(2311 characters)) * (1 / 2) ** 45984 if w == 7 else 0)

… (the rest is unrolled code or a table)
# The 8 words w add up to the d-th derivative at the left (side 0) or right end. Each gathers limbs of about one size.
def word(j: Nat, k: Nat, l: Nat) -> Nat:
    return min(7, l + k // (24 * turns())) if l < limbs(j, (k + 14) // 48) else 7

@table(J + 1, 2, 2, 2, 8)
def ending(j: Nat, c: Nat, d: Nat, side: Nat, w: Nat) -> Real:
    return sum(T(j, place(k + d), c, 2 * l + 1 if l < limbs(j, (k + d + 14) // 48) else 2 * l)
               * (real(k + 1) ** d * (-1 / 4 if side == 0 else 1 / 4) ** k) if word(j, k + d, l) == w else 0
               for k in range(n + 2 - d) for l in range(limbs(j, (k + d + 14) // 48) + 1))

# The words of jet / divisor add up to (r d/dr)^d of r y or r W. A last piece, J + 1, has y = 0 and a constant W.
def jet(j: Nat, c: Nat, d: Nat, side: Nat, w: Nat) -> Real:
    return (3 / 2 * ending(j, c, 0, side, w) + 3 / 4 * d * ending(j, c, 1, side, w) if j == 0 else
            c * above(J) * excess(w) if j == J + 1 else
            (1 - lam(j) ** 2 / 16) ** d * ending(j, c, d, side, w))

def divisor(j: Nat, d: Nat) -> Real:
    return 1 if j == 0 else below(J) if j == J + 1 else (4 * lam(j)) ** d

def mismatch(j: Nat, c: Nat, d: Nat) -> Real:
    return sum(divisor(j, d) * jet(j + 1, c, d, 0, w) - divisor(j + 1, d) * jet(j, c, d, 1, w)
               for w in range(8)) / (divisor(j, d) * divisor(j + 1, d))

assert all(abs(mismatch(j, c, d)) <= delta for j in range(J + 1) for c in range(2) for d in range(2))

# At the nucleus, y = 0 and W = -1.
assert all(abs(sum(ending(0, c, 0, 0, w) + (c if w == 0 else 0) for w in range(8))) <= delta for c in range(2))

# The proof turns delta into this error bar on the critical number of particles.
assert digits() <= 100000 and (1 / 10) ** digits() <= delta
error = (1 / 2) ** 37217
assert real(10) ** 94 * delta <= error
```

The certificate's arrays, by value or by size: order = 18848; pieces = 11; digits = 11348; lam: 12; initial: 12 × 2 × 2 × 1280; turns = 160; limbs: 12 × 393; lowest: 12 × 393 × 2 × 8; width: 12 × 393 × 2 × 8; drop: 12 × 393 × 2 × 8; spread: 95 × 48 × 12; gather: 96 × 95 × 12; weigh: 96 × 12.

## Proof

Comments that start with `-->` or `/->` are Lean's own output: what is new in the first goal and its hypotheses before the next tactic, apart from very long entries. In them, … is a subterm that hasn't changed since that goal or hypothesis was last shown.

```lean
/-! ## Quadratic forms

`Pos V` says that `-Δ/2 + V ≥ 0` on symmetric test functions. -/

noncomputable section
namespace Bos
open MeasureTheory Set

abbrev Cfg (N : ℕ) := Fin N → Space

structure Test {E : Type} [NormedAddCommGroup E] [NormedSpace ℝ E] (ψ : E → ℝ) : Prop where
  smooth : ContDiff ℝ (⊤ : ℕ∞) ψ
  supp : HasCompactSupport ψ

section
variable {E : Type} [NormedAddCommGroup E] [NormedSpace ℝ E] {ψ : E → ℝ}

lemma Test.diff (h : Test ψ) : Differentiable ℝ ψ := h.smooth.differentiable (by simp)

lemma Test.mul (h : Test ψ) {f : E → ℝ} (hf : ContDiff ℝ (⊤ : ℕ∞) f) : Test fun x => f x * ψ x :=
  ⟨hf.mul h.smooth, h.supp.mul_left⟩

lemma Test.supp_sq (h : Test ψ) : HasCompactSupport fun x => ψ x ^ 2 :=
  h.supp.comp_left (g := fun t : ℝ => t ^ 2) (by simp)

variable [MeasurableSpace E] [BorelSpace E] {μ : Measure E}

lemma Test.int_pot (h : Test ψ) {V : E → ℝ} (hV : LocallyIntegrable V μ) :
    Integrable (fun x => V x * ψ x ^ 2) μ :=
  hV.integrable_smul_right_of_hasCompactSupport (h.smooth.continuous.pow 2) h.supp_sq

variable [IsFiniteMeasureOnCompacts μ]

lemma Test.int_sq (h : Test ψ) : Integrable (fun x => ψ x ^ 2) μ :=
  (h.smooth.continuous.pow 2).integrable_of_hasCompactSupport h.supp_sq

lemma Test.int_d (h : Test ψ) (v : E) : Integrable (fun x => fderiv ℝ ψ x v ^ 2 / 2) μ := by
  have := h.smooth.continuous_fderiv (by simp)
  --> this : Continuous (fderiv ℝ ψ)
  exact Continuous.integrable_of_hasCompactSupport (by fun_prop)
    ((h.supp.fderiv_apply ℝ v).comp_left (g := fun t : ℝ => t ^ 2 / 2) (by simp))
end

variable {N : ℕ}

def Symm (ψ : Cfg N → ℝ) : Prop := ∀ i j : Fin N, ∀ x, ψ (x ∘ Equiv.swap i j) = ψ x

def kin1 (φ : Space → ℝ) (y : Space) : ℝ := ∑ k, fderiv ℝ φ y (EuclideanSpace.single k 1) ^ 2 / 2

def kinAt (i : Fin N) (ψ : Cfg N → ℝ) (x : Cfg N) : ℝ :=
  ∑ k, fderiv ℝ ψ x (Pi.single i (EuclideanSpace.single k 1)) ^ 2 / 2

lemma kinetic_eq (ψ : Cfg N → ℝ) (x : Cfg N) : kinetic ψ x = ∑ i, kinAt i ψ x := rfl

lemma Test.int_kin1 {φ : Space → ℝ} (h : Test φ) : Integrable (kin1 φ) :=
  integrable_finsetSum _ fun _ _ => h.int_d _

lemma Test.int_kinAt {ψ : Cfg N → ℝ} (h : Test ψ) (i : Fin N) : Integrable (kinAt i ψ) :=
  integrable_finsetSum _ fun _ _ => h.int_d _

lemma Test.int_kin {ψ : Cfg N → ℝ} (h : Test ψ) : Integrable (kinetic ψ) :=
  integrable_finsetSum _ fun i _ => h.int_kinAt i

/-- Local integrability, packaged so that its closure rules apply to explicit formulas. -/
structure LI (V : Cfg N → ℝ) : Prop where
  out : LocallyIntegrable V

lemma LI.cont {V : Cfg N → ℝ} (h : Continuous V) : LI V := ⟨h.locallyIntegrable⟩
lemma LI.const (c : ℝ) : LI fun _ : Cfg N => c := .cont continuous_const
lemma LI.add {U V : Cfg N → ℝ} (h : LI U) (g : LI V) : LI fun x => U x + V x := ⟨h.1.add g.1⟩
lemma LI.sub {U V : Cfg N → ℝ} (h : LI U) (g : LI V) : LI fun x => U x - V x := ⟨h.1.sub g.1⟩
lemma LI.mul {U V : Cfg N → ℝ} (g : LI V) (h : Continuous U) : LI fun x => U x * V x :=
  ⟨locallyIntegrable_iff.2 fun _ hK => (g.1.integrableOn_isCompact hK).continuousOn_mul h.continuousOn hK⟩
lemma LI.cmul {V : Cfg N → ℝ} (g : LI V) (c : ℝ) : LI fun x => c * V x := g.mul continuous_const
lemma LI.sum {n : ℕ} {V : Fin n → Cfg N → ℝ} (h : ∀ i, LI (V i)) : LI fun x => ∑ i, V i x :=
  ⟨locallyIntegrable_finsetSum _ fun i _ => (h i).1⟩

def Form (V ψ : Cfg N → ℝ) : ℝ := ∫ x, (kinetic ψ x + V x * ψ x ^ 2)

lemma Test.int_form {ψ V : Cfg N → ℝ} (h : Test ψ) (hV : LI V) :
    Integrable fun x => kinetic ψ x + V x * ψ x ^ 2 := h.int_kin.add (h.int_pot hV.1)

lemma form_sub_const {ψ V : Cfg N → ℝ} (h : Test ψ) (hV : LI V) (E : ℝ) :
    Form (fun x => V x - E) ψ = Form V ψ - E * ∫ x, ψ x ^ 2 := by
  unfold Form
  --> ⊢ ∫ (x : Fin N → Space), kinetic ψ x + (fun x => V x - E) x * ψ x ^ 2 = (∫ (x : Fin N → Space), kinetic ψ x + V x * ψ x ^ 2) - E * ∫ (x : Cfg N), ψ x ^ 2
  rw [← integral_const_mul, ← integral_sub (h.int_form hV) (h.int_sq.const_mul E)]
  --> ⊢ … = ∫ (a : Fin N → Space), kinetic ψ a + V a * ψ a ^ 2 - E * ψ a ^ 2
  congr 1; ext x; /-> x : Fin N → Space  ⊢ kinetic ψ x + (fun x => V x - E) x * ψ x ^ 2 = kinetic ψ x + V x * ψ x ^ 2 - E * ψ x ^ 2 -/ ring

def Pos (V : Cfg N → ℝ) : Prop :=
  ∃ U, LI U ∧ (∀ᵐ x, U x ≤ V x) ∧ ∀ ψ, Test ψ → Symm ψ → 0 ≤ Form U ψ

lemma Pos.intro {V : Cfg N → ℝ} (hV : LI V) (h : ∀ ψ, Test ψ → Symm ψ → 0 ≤ Form V ψ) : Pos V :=
  ⟨V, hV, .of_forall fun _ => le_rfl, h⟩

lemma Pos.elim {V ψ : Cfg N → ℝ} (h : Pos V) (hV : LI V) (ht : Test ψ) (hs : Symm ψ) : 0 ≤ Form V ψ := by
  obtain ⟨U, hU, le, h⟩ := h
  --> U : Cfg N → ℝ;  hU : LI U;  le : ∀ᵐ (x : Cfg N), U x ≤ V x
  --> h : ∀ (ψ : Cfg N → ℝ), Test ψ → Symm ψ → 0 ≤ Form U ψ
  refine (h ψ ht hs).trans (integral_mono_ae (ht.int_form hU) (ht.int_form hV) ?_)
  --> ⊢ (fun x => kinetic ψ x + U x * ψ x ^ 2) ≤ᵐ[volume] fun x => kinetic ψ x + V x * ψ x ^ 2
  filter_upwards [le] with x hx
  --> x : Fin N → Space;  hx : U x ≤ V x  ⊢ kinetic ψ x + U x * ψ x ^ 2 ≤ kinetic ψ x + V x * ψ x ^ 2
  gcongr

lemma Pos.mono_ae {U V : Cfg N → ℝ} (h : Pos U) (le : ∀ᵐ x, U x ≤ V x) : Pos V := by
  obtain ⟨W, a, b, c⟩ := h
  --> W : Cfg N → ℝ;  a : LI W;  b : ∀ᵐ (x : Cfg N), W x ≤ U x
  --> c : ∀ (ψ : Cfg N → ℝ), Test ψ → Symm ψ → 0 ≤ Form W ψ
  exact ⟨W, a, by filter_upwards [b, le] with x p q using p.trans q, c⟩

lemma Pos.mono {U V : Cfg N → ℝ} (h : Pos U) (le : ∀ x, U x ≤ V x) : Pos V := h.mono_ae (.of_forall le)

lemma Pos.convex {U V : Cfg N → ℝ} (h : Pos U) (g : Pos V) {a : ℝ} (h0 : 0 ≤ a) (h1 : a ≤ 1) :
    Pos fun x => a * U x + (1 - a) * V x := by
  obtain ⟨U', a1, b1, c1⟩ := h
  --> U' : Cfg N → ℝ;  a1 : LI U';  b1 : ∀ᵐ (x : Cfg N), U' x ≤ U x
  --> c1 : ∀ (ψ : Cfg N → ℝ), Test ψ → Symm ψ → 0 ≤ Form U' ψ
  obtain ⟨V', a2, b2, c2⟩ := g
  --> V' : Cfg N → ℝ;  a2 : LI V';  b2 : ∀ᵐ (x : Cfg N), V' x ≤ V x
  --> c2 : ∀ (ψ : Cfg N → ℝ), Test ψ → Symm ψ → 0 ≤ Form V' ψ
  have h2 : 0 ≤ 1 - a := by linarith
  refine ⟨_, (a1.cmul a).add (a2.cmul (1 - a)), ?_, fun ψ ht hs => ?_⟩
  --> ⊢ ∀ᵐ (x : Cfg N), a * U' x + (1 - a) * V' x ≤ (fun x => a * U x + (1 - a) * V x) x
  · filter_upwards [b1, b2] with x p q
    --> x : Cfg N;  p : U' x ≤ U x;  q : V' x ≤ V x  ⊢ a * U' x + (1 - a) * V' x ≤ a * U x + (1 - a) * V x
    gcongr
  --> ψ : Cfg N → ℝ;  ht : Test ψ;  hs : Symm ψ  ⊢ 0 ≤ Form (fun x => a * U' x + (1 - a) * V' x) ψ
  · refine (add_nonneg (mul_nonneg h0 (c1 ψ ht hs)) (mul_nonneg h2 (c2 ψ ht hs))).trans_eq ?_
    --> ⊢ a * Form U' ψ + (1 - a) * Form V' ψ = Form (fun x => a * U' x + (1 - a) * V' x) ψ
    unfold Form
    --> ⊢ (a * ∫ (x : Fin N → Space), kinetic ψ x + U' x * ψ x ^ 2) + (1 - a) * ∫ (x : Fin N → Space), kinetic ψ x + V' x * ψ x ^ 2 = ∫ (x : Fin N → Space), kinetic ψ x + … x * ψ x ^ 2
    rw [← integral_const_mul, ← integral_const_mul,
      ← integral_add ((ht.int_form a1).const_mul _) ((ht.int_form a2).const_mul _)]
    --> ⊢ ∫ (a_1 : Fin N → Space), a * (kinetic ψ a_1 + U' a_1 * ψ a_1 ^ 2) + (1 - a) * (kinetic ψ a_1 + V' a_1 * ψ a_1 ^ 2) = …
    congr 1; ext x; /-> x : Fin N → Space  ⊢ a * (kinetic ψ x + U' x * ψ x ^ 2) + (1 - a) * (kinetic ψ x + V' x * ψ x ^ 2) = … -/ ring

lemma pos_iff {V : Cfg N → ℝ} (hV : LI V) (E : ℝ) :
    (Pos fun x => V x - E) ↔ ∀ ψ, IsState N ψ → E ≤ Form V ψ := by
  constructor
  --> ⊢ (Pos fun x => V x - E) → ∀ (ψ : (Fin N → Space) → ℝ), IsState N ψ → E ≤ Form V ψ
  · rintro h ψ ⟨a, b, c, d⟩
    --> h : Pos fun x => V x - E;  ψ : (Fin N → Space) → ℝ;  a : ContDiff ℝ (↑⊤) ψ;  b : HasCompactSupport ψ
    --> c : ∀ (i j : Fin N) (x : Fin N → Space), ψ (x ∘ ⇑(Equiv.swap i j)) = ψ x
    --> d : ∫ (x : Fin N → Space), ψ x ^ 2 = 1
    have := h.elim (hV.sub (.const E)) ⟨a, b⟩ c
    --> this : 0 ≤ Form (fun x => V x - E) ψ
    rw [form_sub_const ⟨a, b⟩ hV, d] at this
    --> this : 0 ≤ Form V ψ - E * 1
    linarith
  --> ⊢ (∀ (ψ : (Fin N → Space) → ℝ), IsState N ψ → E ≤ Form V ψ) → Pos fun x => V x - E
  · refine fun h => .intro (hV.sub (.const E)) fun ψ ht hs => ?_
    --> h : ∀ (ψ : (Fin N → Space) → ℝ), IsState N ψ → E ≤ Form V ψ;  ψ : Cfg N → ℝ;  ht : Test ψ
    --> hs : Symm ψ  ⊢ 0 ≤ Form (fun x => V x - E) ψ
    rcases (integral_nonneg fun x => sq_nonneg (ψ x) : 0 ≤ ∫ x, ψ x ^ 2).eq_or_lt with h0 | h0
    --> h0 : 0 = ∫ (x : Cfg N), ψ x ^ 2
    · apply integral_nonneg_of_ae
      --> ⊢ 0 ≤ᵐ[volume] fun x => kinetic ψ x + (fun x => V x - E) x * ψ x ^ 2
      filter_upwards [(integral_eq_zero_iff_of_nonneg (fun x => sq_nonneg (ψ x)) ht.int_sq).1 h0.symm] with x hx
      --> x : Fin N → Space;  hx : ψ x ^ 2 = 0 x  ⊢ 0 x ≤ kinetic ψ x + (V x - E) * ψ x ^ 2
      simp only [Pi.zero_apply] at hx ⊢
      --> hx : ψ x ^ 2 = 0  ⊢ 0 ≤ kinetic ψ x + (V x - E) * ψ x ^ 2
      rw [hx, mul_zero, add_zero, kinetic]; /-> ⊢ 0 ≤ ∑ i, ∑ k, (fderiv ℝ ψ x) (Pi.single i (EuclideanSpace.single k 1)) ^ 2 / 2 -/ positivity
    --> h0 : 0 < ∫ (x : Cfg N), ψ x ^ 2
    · obtain ⟨c, hc⟩ : ∃ c : ℝ, c ^ 2 = (∫ x, ψ x ^ 2)⁻¹ := ⟨_, Real.sq_sqrt (by positivity)⟩
      have h1 := ht.mul (contDiff_const (c := c))
      --> h1 : Test fun x => c * ψ x
      have h2 := h _ ⟨h1.1, h1.2, fun i j x => by simp only [hs i j x], by
        --> ⊢ ∫ (x : Fin N → Space), (c * ψ x) ^ 2 = 1
        simp only [mul_pow, integral_const_mul, hc]; /-> ⊢ (∫ (x : Cfg N), ψ x ^ 2)⁻¹ * ∫ (a : Fin N → Space), ψ a ^ 2 = 1 -/ exact inv_mul_cancel₀ h0.ne'⟩
      --> h2 : E ≤ Form V fun x => c * ψ x
      have h3 : Form V (fun x => c * ψ x) = c ^ 2 * Form V ψ := by
        unfold Form kinetic
        --> ⊢ ∫ (x : Fin N → Space), ∑ i, ∑ k, (fderiv ℝ (fun x => c * ψ x) x) (Pi.single i (EuclideanSpace.single k 1)) ^ 2 / 2 + V x * (fun x => c * ψ x) x ^ 2 = c ^ 2 * ∫ (x : Fin N → Space), ∑ i, ∑ k, (fderiv ℝ ψ x) (Pi.single i (EuclideanSpace.single k 1)) ^ 2 / 2 + V x * ψ x ^ 2
        rw [← integral_const_mul]
        --> ⊢ … = ∫ (a : Fin N → Space), c ^ 2 * (∑ i, ∑ k, (fderiv ℝ ψ a) … ^ 2 / 2 + V a * ψ a ^ 2)
        congr 1; ext x
        --> x : Fin N → Space  ⊢ … = c ^ 2 * (∑ i, ∑ k, (fderiv ℝ ψ x) … ^ 2 / 2 + V x * ψ x ^ 2)
        simp only [fderiv_const_mul (ht.diff x), _root_.smul_apply, smul_eq_mul, mul_pow,
          mul_div_assoc, ← Finset.mul_sum]
        --> ⊢ c ^ 2 * ∑ i, ∑ i_1, (fderiv ℝ ψ x) (Pi.single i (EuclideanSpace.single i_1 1)) ^ 2 / 2 + V x * (c ^ 2 * ψ x ^ 2) = …
        ring
      rw [h3, hc, le_inv_mul_iff₀ h0] at h2
      --> h2 : (∫ (x : Cfg N), ψ x ^ 2) * E ≤ Form V ψ
      rw [form_sub_const ht hV]; /-> ⊢ 0 ≤ Form V ψ - E * ∫ (x : Cfg N), ψ x ^ 2 -/ linarith

lemma Pos.scale {V : Cfg N → ℝ} (h : Pos V) {c : ℝ} (hc : 0 < c) : Pos fun x => c ^ 2 * V (c • x) := by
  obtain ⟨U, hU, le, h⟩ := h
  --> U : Cfg N → ℝ;  hU : LI U;  le : ∀ᵐ (x : Cfg N), U x ≤ V x
  --> h : ∀ (ψ : Cfg N → ℝ), Test ψ → Symm ψ → 0 ≤ Form U ψ
  refine ⟨fun x => c ^ 2 * U (c • x), LI.cmul ⟨?_⟩ _, ?_, fun ψ ht hs => ?_⟩
  --> ⊢ LocallyIntegrable (fun x => U (c • x)) volume
  · refine (locallyIntegrable_map_homeomorph (Homeomorph.smulOfNeZero c hc.ne') (f := U)).1 ?_
    --> ⊢ LocallyIntegrable U (Measure.map (⇑(Homeomorph.smulOfNeZero c ⋯)) volume)
    change LocallyIntegrable U (Measure.map (c • ·) volume)
    rw [Measure.map_addHaar_smul _ hc.ne', locallyIntegrable_iff]
    --> ⊢ ∀ (k : Set (Cfg N)), IsCompact k → IntegrableOn U k (ENNReal.ofReal |(c ^ Module.finrank ℝ (Cfg N))⁻¹| • volume)
    intro K hK
    --> K : Set (Cfg N);  hK : IsCompact K
    --> ⊢ IntegrableOn U K (ENNReal.ofReal |(c ^ Module.finrank ℝ (Cfg N))⁻¹| • volume)
    rw [IntegrableOn, Measure.restrict_smul]
    --> ⊢ Integrable U (ENNReal.ofReal |(c ^ Module.finrank ℝ (Cfg N))⁻¹| • volume.restrict K)
    exact Integrable.smul_measure (hU.1.integrableOn_isCompact hK) ENNReal.ofReal_ne_top
  --> ⊢ ∀ᵐ (x : Cfg N), (fun x => c ^ 2 * U (c • x)) x ≤ (fun x => c ^ 2 * V (c • x)) x
  · filter_upwards [(Measure.quasiMeasurePreserving_smul volume hc.ne').ae le] with x hx
    --> x : Cfg N;  hx : U (c • x) ≤ V (c • x)  ⊢ c ^ 2 * U (c • x) ≤ c ^ 2 * V (c • x)
    gcongr
  --> ψ : Cfg N → ℝ;  ht : Test ψ;  hs : Symm ψ  ⊢ 0 ≤ Form (fun x => c ^ 2 * U (c • x)) ψ
  · obtain ⟨φ, ht', hs', rfl⟩ : ∃ φ : Cfg N → ℝ, Test φ ∧ Symm φ ∧ ψ = fun x => φ (c • x) :=
      ⟨fun x => ψ (c⁻¹ • x), ⟨ht.1.comp (by fun_prop), ht.2.comp_smul (by positivity)⟩,
        fun i j x => hs i j (c⁻¹ • x), by simp [hc.ne']⟩
    --> ⊢ 0 ≤ Form (fun x => c ^ 2 * U (c • x)) fun x => φ (c • x)
    have : Form (fun x => c ^ 2 * U (c • x)) (fun x => φ (c • x)) =
        c ^ 2 * ∫ x : Cfg N, (fun x => kinetic φ x + U x * φ x ^ 2) (c • x) := by
      unfold Form kinetic
      --> ⊢ ∫ (x : Fin N → Space), ∑ i, ∑ k, (fderiv ℝ (fun x => φ (c • x)) x) (Pi.single i (EuclideanSpace.single k 1)) ^ 2 / 2 + (fun x => c ^ 2 * U (c • x)) x * (fun x => φ (c • x)) x ^ 2 = c ^ 2 * ∫ (x : Cfg N), (fun x => ∑ i, ∑ k, (fderiv ℝ φ x) (Pi.single i (EuclideanSpace.single k 1)) ^ 2 / 2 + U x * φ x ^ 2) (c • x)
      rw [← integral_const_mul]
      --> ⊢ … = ∫ (a : Cfg N), c ^ 2 * … (c • a)
      congr 1; ext x
      --> x : Fin N → Space  ⊢ … = c ^ 2 * … (c • x)
      simp only [fderiv_comp_smul, _root_.smul_apply, smul_eq_mul, mul_pow,
          mul_div_assoc, ← Finset.mul_sum]
      --> ⊢ c ^ 2 * ∑ i, ∑ i_1, (fderiv ℝ φ (c • x)) (Pi.single i (EuclideanSpace.single i_1 1)) ^ 2 / 2 + c ^ 2 * U (c • x) * φ (c • x) ^ 2 = c ^ 2 * (∑ i, ∑ k, (fderiv ℝ φ (c • x)) … ^ 2 / 2 + U (c • x) * φ (c • x) ^ 2)
      ring
    rw [this, Measure.integral_comp_smul volume (fun x => kinetic φ x + U x * φ x ^ 2)]
    --> ⊢ 0 ≤ c ^ 2 * |(c ^ Module.finrank ℝ (Fin N → Space))⁻¹| • ∫ (x : Fin N → Space), kinetic φ x + U x * φ x ^ 2
    exact mul_nonneg (sq_nonneg c) (mul_nonneg (abs_nonneg _) (h φ ht' hs'))

/-! ## Singling out one particle -/

def ins (i : Fin (N + 1)) (y : Space) (x : Cfg N) : Cfg (N + 1) := Fin.insertNth (α := fun _ => Space) i y x

@[simp] lemma ins_same (i : Fin (N + 1)) (y : Space) (x : Cfg N) : ins i y x i = y := by simp [ins]
@[simp] lemma ins_above (i : Fin (N + 1)) (y : Space) (x : Cfg N) (j : Fin N) :
    ins i y x (i.succAbove j) = x j := by simp [ins]

lemma ins_smooth (i : Fin (N + 1)) : ContDiff ℝ (⊤ : ℕ∞) fun p : Space × Cfg N => ins i p.1 p.2 := by
  rw [contDiff_pi, Fin.forall_iff_succAbove i]
  --> ⊢ (ContDiff ℝ ↑⊤ fun x => ins i x.1 x.2 i) ∧ ∀ (i_1 : Fin N), ContDiff ℝ ↑⊤ fun x => ins i x.1 x.2 (i.succAbove i_1)
  simp only [ins_same, ins_above]
  --> ⊢ (ContDiff ℝ ↑⊤ fun x => x.1) ∧ ∀ (i : Fin N), ContDiff ℝ ↑⊤ fun x => x.2 i
  exact ⟨by fun_prop, fun j => by fun_prop⟩

lemma integral_ins (i : Fin (N + 1)) {f : Cfg (N + 1) → ℝ} (hf : Integrable f) :
    ∫ z, f z = ∫ y, ∫ x, f (ins i y x) ∧ ∫ z, f z = ∫ x, ∫ y, f (ins i y x) := by
  have h := (volume_preserving_piFinSuccAbove (fun _ => Space) i).symm
  --> h : MeasurePreserving (⇑(MeasurableEquiv.piFinSuccAbove (fun x => Space) i).symm) volume volume
  have g := (h.integrable_comp_emb (MeasurableEquiv.measurableEmbedding _)).2 hf
  --> g : Integrable (f ∘ ⇑(MeasurableEquiv.piFinSuccAbove (fun x => Space) i).symm) volume
  rw [← h.integral_comp']
  --> ⊢ ∫ (x : Space × (Fin N → Space)), f ((MeasurableEquiv.piFinSuccAbove (fun x => Space) i).symm x) ∂volume = … ∧ ∫ (x : Space × (Fin N → Space)), f ((MeasurableEquiv.piFinSuccAbove (fun x => Space) i).symm x) ∂volume = …
  exact ⟨integral_prod _ g, integral_prod_symm _ g⟩

lemma li_coulomb : LocallyIntegrable fun y : Space => ‖y‖⁻¹ :=
  locallyIntegrable_of_norm_le_rpow (C := 1) (α := 1) (by simp) (by simp)
    (.of_forall fun x => by simp [Real.rpow_neg_one]) (Measurable.aestronglyMeasurable (by fun_prop))

lemma li_shift {v : Space → ℝ} (hv : LocallyIntegrable v) (i : Fin (N + 1)) {c : Cfg N → Space}
    (hc : Continuous c) : LI fun x : Cfg (N + 1) => v (x i - c fun j => x (i.succAbove j)) := by
  let g : Cfg (N + 1) → Cfg N × Space := fun x => (fun j => x (i.succAbove j), x i - c fun j => x (i.succAbove j))
  have hg : Continuous g := by fun_prop
  have h1 : MeasurePreserving (fun p : Cfg N × Space => (p.1, p.2 - c p.1)) (volume.prod volume) (volume.prod volume) :=
    (MeasurePreserving.id volume).skew_product (g := fun x y => y - c x) (Continuous.measurable (by fun_prop))
      (.of_forall fun x => map_sub_right_eq_self _ _)
  have h2 : MeasurePreserving g volume (volume.prod volume) :=
    (h1.comp Measure.measurePreserving_swap).comp (volume_preserving_piFinSuccAbove (fun _ => Space) i)
  refine ⟨locallyIntegrable_iff.2 fun K hK => ?_⟩
  --> K : Set (Cfg (N + 1));  hK : IsCompact K
  --> ⊢ IntegrableOn (fun x => v (x i - c fun j => x (i.succAbove j))) K volume
  have k1 := (hK.image hg).image continuous_fst
  --> k1 : IsCompact (Prod.fst '' g '' K)
  have k2 := (hK.image hg).image continuous_snd
  --> k2 : IsCompact (Prod.snd '' g '' K)
  have h3 := (continuous_const (y := (1 : ℝ)).locallyIntegrable (μ := volume).integrableOn_isCompact k1).mul_prod
    (hv.integrableOn_isCompact k2)
  --> h3 : Integrable (fun z => 1 * v z.2) ((volume.restrict (Prod.fst '' g '' K)).prod (volume.restrict (Prod.snd '' g '' K)))
  simp only [one_mul, Measure.prod_restrict] at h3
  --> h3 : Integrable (fun z => v z.2) ((volume.prod volume).restrict ((Prod.fst '' g '' K) ×ˢ (Prod.snd '' g '' K)))
  have h4 := (h2.restrict_preimage (k1.prod k2).measurableSet).integrable_comp_of_integrable h3
  --> h4 : Integrable ((fun z => v z.2) ∘ g) (volume.restrict (g ⁻¹' (Prod.fst '' g '' K) ×ˢ (Prod.snd '' g '' K)))
  exact IntegrableOn.mono_set h4 fun x hx => ⟨⟨_, ⟨x, hx, rfl⟩, rfl⟩, ⟨_, ⟨x, hx, rfl⟩, rfl⟩⟩

lemma li_point {v : Space → ℝ} (hv : LocallyIntegrable v) (i : Fin N) (y : Space) :
    LI fun x : Cfg N => v (x i - y) := by
  cases N with
  --> i : Fin 0
  | zero => exact i.elim0
  --> i : Fin (N + 1)
  | succ N => exact li_shift hv i continuous_const

lemma li_one {v : Space → ℝ} (hv : LocallyIntegrable v) (i : Fin N) : LI fun x : Cfg N => v (x i) := by
  simpa using li_point hv i 0

lemma li_pair (i j : Fin N) : LI fun x : Cfg N => ‖x i - x j‖⁻¹ := by
  cases N with
  --> i j : Fin 0
  | zero => exact i.elim0
  | succ N =>
    --> i j : Fin (N + 1)
    revert j
    --> ⊢ ∀ (j : Fin (N + 1)), LI fun x => ‖x i - x j‖⁻¹
    rw [Fin.forall_iff_succAbove i]
    --> ⊢ (LI fun x => ‖x i - x i‖⁻¹) ∧ ∀ (i_1 : Fin N), LI fun x => ‖x i - x (i.succAbove i_1)‖⁻¹
    exact ⟨by simpa using LI.const 0, fun j => (li_shift li_coulomb i (c := fun x => x j) (by fun_prop) :)⟩

lemma ae_distinct : ∀ᵐ x : Cfg N, ∀ i, x i ≠ 0 ∧ ∀ j, i ≠ j → x i ≠ x j := by
  have key (L : Cfg N →ₗ[ℝ] Space) (x : Cfg N) (h : L x ≠ 0) : ∀ᵐ x : Cfg N, L x ≠ 0 := by
    have := Measure.addHaar_submodule volume (LinearMap.ker L) fun e => h (by simp [LinearMap.ker_eq_top.1 e])
    --> this : volume ↑L.ker = 0
    exact measure_eq_zero_iff_ae_notMem.1 this
  obtain ⟨y, hy⟩ := exists_ne (0 : Space)
  --> y : Space;  hy : y ≠ 0
  refine ae_all_iff.2 fun i => .and (key (.proj i) (fun _ => y) hy) (ae_all_iff.2 fun j => ?_)
  --> i j : Fin N  ⊢ ∀ᵐ (a : Cfg N), i ≠ j → a i ≠ a j
  by_cases h : i = j
  --> h : i = j
  · simp [h]
  --> h : ¬i = j
  filter_upwards [key (.proj i - .proj j) (Pi.single i y) (by simpa [Ne.symm h] using hy)] with x hx _
  --> x : Cfg N;  hx : (LinearMap.proj i - LinearMap.proj j) x ≠ 0;  a✝ : i ≠ j  ⊢ x i ≠ x j
  simpa [sub_eq_zero] using hx

/-- The potential in units in which the nucleus has charge one. The coupling is `l = 1 / Z`. -/
def Ham (l : ℝ) (x : Cfg N) : ℝ := l / 2 * ∑ i, ∑ j, ‖x i - x j‖⁻¹ - ∑ i, ‖x i‖⁻¹

lemma li_ham (l : ℝ) : LI (Ham (N := N) l) :=
  ((LI.sum fun i => LI.sum fun j => li_pair i j).cmul _).sub (LI.sum fun i => li_one li_coulomb i)

lemma ham_split (l : ℝ) (i : Fin (N + 1)) (x : Cfg (N + 1)) :
    Ham l x = Ham l (fun j => x (i.succAbove j)) + l * ∑ j, ‖x i - x j‖⁻¹ - ‖x i‖⁻¹ := by
  simp only [Ham, Fin.sum_univ_succAbove _ i, Finset.sum_add_distrib, norm_sub_rev (x (i.succAbove _)) (x i),
    sub_self, norm_zero, inv_zero]
  --> ⊢ l / 2 * (0 + ∑ i_1, ‖x i - x (i.succAbove i_1)‖⁻¹ + (∑ x_1, ‖x i - x (i.succAbove x_1)‖⁻¹ + ∑ x_1, ∑ i_1, ‖x (i.succAbove x_1) - x (i.succAbove i_1)‖⁻¹)) - (‖x i‖⁻¹ + ∑ i_1, ‖x (i.succAbove i_1)‖⁻¹) = l / 2 * ∑ x_1, ∑ i_1, ‖x (i.succAbove x_1) - x (i.succAbove i_1)‖⁻¹ - ∑ i_1, ‖x (i.succAbove i_1)‖⁻¹ + l * (0 + ∑ i_1, ‖x i - x (i.succAbove i_1)‖⁻¹) - ‖x i‖⁻¹
  ring

/-- `E` is a lower bound on the energy of `N` bosons. -/
def Low (N : ℕ) (l E : ℝ) : Prop := Pos fun x : Cfg N => Ham l x - E

lemma potential_eq {Z : ℝ} (hZ : 0 < Z) (x : Cfg N) : potential [(Z, !₂[0, 0, 0])] x = Z * Ham Z⁻¹ x := by
  have h0 : (!₂[0, 0, 0] : Space) = 0 := by ext k; /-> k : Fin 3  ⊢ !₂[0, 0, 0].ofLp k = WithLp.ofLp 0 k -/ fin_cases k <;> rfl
  have h1 (i : Fin N) : ∑ j ∈ Finset.Iio i, ‖x i - x j‖⁻¹ = ∑ j, if j < i then ‖x i - x j‖⁻¹ else 0 := by
    rw [← Finset.sum_filter]; congr 1; ext; /-> ⊢ a✝ ∈ Finset.Iio i ↔ a✝ ∈ {a | a < i} -/ simp
  have h2 : ∑ i, ∑ j, ‖x i - x j‖⁻¹ = 2 * ∑ i, ∑ j ∈ Finset.Iio i, ‖x i - x j‖⁻¹ := by
    simp only [h1, two_mul]
    --> ⊢ ∑ i, ∑ j, ‖x i - x j‖⁻¹ = (∑ x_1, ∑ j, if j < x_1 then ‖x x_1 - x j‖⁻¹ else 0) + ∑ x_1, ∑ j, if j < x_1 then ‖x x_1 - x j‖⁻¹ else 0
    conv_rhs => enter [2]; rw [Finset.sum_comm]
    --> ⊢ ∑ i, ∑ j, ‖x i - x j‖⁻¹ = … + ∑ y, ∑ x_1, if y < x_1 then ‖x x_1 - x y‖⁻¹ else 0
    simp only [← Finset.sum_add_distrib]
    --> ⊢ ∑ i, ∑ j, ‖x i - x j‖⁻¹ = ∑ x_1, ∑ x_2, ((if x_2 < x_1 then ‖x x_1 - x x_2‖⁻¹ else 0) + if x_1 < x_2 then ‖x x_2 - x x_1‖⁻¹ else 0)
    refine Finset.sum_congr rfl fun i _ => Finset.sum_congr rfl fun j _ => ?_
    --> i : Fin N;  x✝¹ : i ∈ Finset.univ;  j : Fin N;  x✝ : j ∈ Finset.univ
    --> ⊢ ‖x i - x j‖⁻¹ = (if j < i then ‖x i - x j‖⁻¹ else 0) + if i < j then ‖x j - x i‖⁻¹ else 0
    rcases lt_trichotomy i j with h | h | h
    --> h : i < j
    · simp [h, h.not_gt, norm_sub_rev]
    --> h : i = j
    · simp [h]
    --> h : j < i
    · simp [h, h.not_gt]
  simp only [potential, Ham, h2, h0, List.map_cons, List.map_nil, List.sum_cons, List.sum_nil, sub_zero, add_zero,
    div_eq_mul_inv, one_mul, Finset.sum_sub_distrib, ← Finset.mul_sum]
  --> ⊢ ∑ x_1, ∑ x_2 < x_1, ‖x x_1 - x x_2‖⁻¹ - Z * ∑ i, ‖x i‖⁻¹ = Z * (Z⁻¹ * 2⁻¹ * (2 * ∑ i, ∑ j < i, ‖x i - x j‖⁻¹) - ∑ i, ‖x i‖⁻¹)
  field_simp

lemma ham_smul (l : ℝ) {c : ℝ} (hc : 0 < c) (x : Cfg N) : Ham l (c • x) = c⁻¹ * Ham l x := by
  simp only [Ham, Pi.smul_apply, ← smul_sub, norm_smul, Real.norm_of_nonneg hc.le, mul_inv, ← Finset.mul_sum]
  --> ⊢ l / 2 * (c⁻¹ * ∑ i, ∑ i_1, ‖x i - x i_1‖⁻¹) - c⁻¹ * ∑ i, ‖x i‖⁻¹ = c⁻¹ * (l / 2 * ∑ i, ∑ j, ‖x i - x j‖⁻¹ - ∑ i, ‖x i‖⁻¹)
  ring

lemma low_iff {Z : ℝ} (hZ : 0 < Z) (E : ℝ) :
    (∀ φ, IsState N φ → Z ^ 2 * E ≤ energy [(Z, !₂[0, 0, 0])] φ) ↔ Low N Z⁻¹ E := by
  simp only [energy, potential_eq hZ]
  --> ⊢ (∀ (φ : (Fin N → Space) → ℝ), IsState N φ → Z ^ 2 * E ≤ ∫ (x : Fin N → Space), kinetic φ x + Z * Ham Z⁻¹ x * φ x ^ 2) ↔ Low N Z⁻¹ E
  refine (pos_iff ((li_ham Z⁻¹).cmul Z) _).symm.trans ⟨fun h => ?_, fun h => ?_⟩
  --> h : Pos fun x => Z * Ham Z⁻¹ x - Z ^ 2 * E  ⊢ Low N Z⁻¹ E
  · refine (h.scale (inv_pos.2 hZ)).mono fun x => le_of_eq ?_
    --> x : Cfg N  ⊢ Z⁻¹ ^ 2 * (Z * Ham Z⁻¹ (Z⁻¹ • x) - Z ^ 2 * E) = Ham Z⁻¹ x - E
    rw [ham_smul _ (inv_pos.2 hZ)]; /-> ⊢ Z⁻¹ ^ 2 * (Z * (Z⁻¹⁻¹ * Ham Z⁻¹ x) - Z ^ 2 * E) = Ham Z⁻¹ x - E -/ field_simp
  --> h : Low N Z⁻¹ E  ⊢ Pos fun x => Z * Ham Z⁻¹ x - Z ^ 2 * E
  · refine (Pos.scale h hZ).mono fun x => le_of_eq ?_
    --> x : Cfg N  ⊢ Z ^ 2 * (Ham Z⁻¹ (Z • x) - E) = Z * Ham Z⁻¹ x - Z ^ 2 * E
    rw [ham_smul _ hZ]; /-> ⊢ Z ^ 2 * (Z⁻¹ * Ham Z⁻¹ x - E) = Z * Ham Z⁻¹ x - Z ^ 2 * E -/ field_simp

lemma unbound_iff {Z : ℝ} (hZ : 0 < Z) : ExtraBosonUnbound N Z ↔ ∀ E, Low N Z⁻¹ E → Low (N + 1) Z⁻¹ E := by
  simp only [← low_iff hZ]
  --> ⊢ ExtraBosonUnbound N Z ↔ ∀ (E : ℝ), (∀ (φ : (Fin N → Space) → ℝ), IsState N φ → Z ^ 2 * E ≤ energy [(Z, !₂[0, 0, 0])] φ) → ∀ (φ : (Fin (N + 1) → Space) → ℝ), IsState (N + 1) φ → Z ^ 2 * E ≤ energy [(Z, !₂[0, 0, 0])] φ
  refine ⟨fun h E => h _, fun h E => ?_⟩
  --> h : ∀ (E : ℝ), (∀ (φ : (Fin N → Space) → ℝ), IsState N φ → Z ^ 2 * E ≤ energy [(Z, !₂[0, 0, 0])] φ) → ∀ (φ : (Fin (N + 1) → Space) → ℝ), IsState (N + 1) φ → Z ^ 2 * E ≤ energy [(Z, !₂[0, 0, 0])] φ
  --> E : ℝ
  --> ⊢ (∀ (φ : (Fin N → Space) → ℝ), IsState N φ → E ≤ energy [(Z, !₂[0, 0, 0])] φ) → ∀ (ψ : (Fin (N + 1) → Space) → ℝ), IsState (N + 1) ψ → E ≤ energy [(Z, !₂[0, 0, 0])] ψ
  have := h (E / Z ^ 2)
  --> this : (∀ (φ : (Fin N → Space) → ℝ), IsState N φ → Z ^ 2 * (E / Z ^ 2) ≤ energy [(Z, !₂[0, 0, 0])] φ) → ∀ (φ : (Fin (N + 1) → Space) → ℝ), IsState (N + 1) φ → Z ^ 2 * (E / Z ^ 2) ≤ energy [(Z, !₂[0, 0, 0])] φ
  rwa [mul_div_cancel₀ _ (by positivity)] at this

lemma fderiv_of_line {E F : Type} [NormedAddCommGroup E] [NormedSpace ℝ E] [NormedAddCommGroup F] [NormedSpace ℝ F]
    {f : E → ℝ} {g : F → ℝ} (hf : Differentiable ℝ f) (hg : Differentiable ℝ g) {x v : E} {y w : F}
    (h : ∀ t : ℝ, f (x + t • v) = g (y + t • w)) : fderiv ℝ f x v = fderiv ℝ g y w := by
  rw [← (hf x).lineDeriv_eq_fderiv, ← (hg y).lineDeriv_eq_fderiv]
  --> ⊢ lineDeriv ℝ f x v = lineDeriv ℝ g y w
  simp only [lineDeriv, h]

lemma Test.slice1 {ψ : Cfg (N + 1) → ℝ} (h : Test ψ) (i : Fin (N + 1)) (x : Cfg N) : Test fun y => ψ (ins i y x) :=
  ⟨h.1.comp ((ins_smooth i).comp (contDiff_id.prodMk contDiff_const)),
    .intro (h.2.image (continuous_apply i)) fun y hy =>
      image_eq_zero_of_notMem_tsupport (f := ψ) fun e => hy ⟨_, e, by simp⟩⟩

lemma Test.sliceN {ψ : Cfg (N + 1) → ℝ} (h : Test ψ) (i : Fin (N + 1)) (y : Space) : Test fun x => ψ (ins i y x) :=
  ⟨h.1.comp ((ins_smooth i).comp (contDiff_const.prodMk contDiff_id)),
    .intro (h.2.image (f := fun z j => z (i.succAbove j)) (by fun_prop)) fun x hx =>
      image_eq_zero_of_notMem_tsupport (f := ψ) fun e => hx ⟨_, e, by simp⟩⟩

lemma kin_slice1 {ψ : Cfg (N + 1) → ℝ} (h : Test ψ) (i : Fin (N + 1)) (y : Space) (x : Cfg N) :
    kinAt i ψ (ins i y x) = kin1 (fun y => ψ (ins i y x)) y := by
  refine Finset.sum_congr rfl fun k _ => ?_
  --> k : Fin 3;  x✝ : k ∈ Finset.univ
  --> ⊢ (fderiv ℝ ψ (ins i y x)) (Pi.single i (EuclideanSpace.single k 1)) ^ 2 / 2 = (fderiv ℝ (fun y => ψ (ins i y x)) y) (EuclideanSpace.single k 1) ^ 2 / 2
  congr 2
  --> ⊢ (fderiv ℝ ψ (ins i y x)) (Pi.single i (EuclideanSpace.single k 1)) = (fderiv ℝ (fun y => ψ (ins i y x)) y) (EuclideanSpace.single k 1)
  refine fderiv_of_line h.diff (h.slice1 i x).diff fun t => congrArg ψ ?_
  --> t : ℝ
  --> ⊢ ins i y x + t • Pi.single i (EuclideanSpace.single k 1) = ins i (y + t • EuclideanSpace.single k 1) x
  rw [funext_iff, Fin.forall_iff_succAbove i]
  --> ⊢ (ins i y x + …) i = ins i (y + t • EuclideanSpace.single k 1) x i ∧ ∀ (i_1 : Fin N), (ins i y x + t • Pi.single i (EuclideanSpace.single k 1)) (i.succAbove i_1) = ins i (y + t • EuclideanSpace.single k 1) x (i.succAbove i_1)
  simp

lemma kin_sliceN {ψ : Cfg (N + 1) → ℝ} (h : Test ψ) (i : Fin (N + 1)) (y : Space) (x : Cfg N) :
    kinetic ψ (ins i y x) = kinAt i ψ (ins i y x) + kinetic (fun x => ψ (ins i y x)) x := by
  rw [kinetic_eq, Fin.sum_univ_succAbove _ i]
  --> ⊢ kinAt i ψ (ins i y x) + ∑ i_1, kinAt (i.succAbove i_1) ψ (ins i y x) = …
  congr 1
  --> ⊢ ∑ i_1, kinAt (i.succAbove i_1) ψ (ins i y x) = kinetic (fun x => ψ (ins i y x)) x
  refine Finset.sum_congr rfl fun j _ => Finset.sum_congr rfl fun k _ => ?_
  --> j : Fin N;  x✝¹ : j ∈ Finset.univ;  k : Fin 3;  x✝ : k ∈ Finset.univ
  --> ⊢ (fderiv ℝ ψ (ins i y x)) (Pi.single (i.succAbove j) (EuclideanSpace.single k 1)) ^ 2 / 2 = (fderiv ℝ (fun x => ψ (ins i y x)) x) (Pi.single j (EuclideanSpace.single k 1)) ^ 2 / 2
  congr 2
  --> ⊢ (fderiv ℝ ψ (ins i y x)) (Pi.single (i.succAbove j) (EuclideanSpace.single k 1)) = (fderiv ℝ (fun x => ψ (ins i y x)) x) (Pi.single j (EuclideanSpace.single k 1))
  refine fderiv_of_line h.diff (h.sliceN i y).diff fun t => congrArg ψ ?_
  --> t : ℝ
  --> ⊢ ins i y x + t • Pi.single (i.succAbove j) (EuclideanSpace.single k 1) = ins i y (x + t • Pi.single j (EuclideanSpace.single k 1))
  rw [funext_iff, Fin.forall_iff_succAbove i]
  --> ⊢ (ins i y x + …) i = ins i y … i ∧ ∀ (i_1 : Fin N), (ins i y x + t • Pi.single (i.succAbove j) (EuclideanSpace.single k 1)) (i.succAbove i_1) = ins i y (x + t • Pi.single j (EuclideanSpace.single k 1)) (i.succAbove i_1)
  simp [Pi.single_apply]

/-- `-Δ/2 + v ≥ 0` for one particle. -/
def Pos1 (v : Space → ℝ) : Prop := LocallyIntegrable v ∧ ∀ φ, Test φ → 0 ≤ ∫ y, (kin1 φ y + v y * φ y ^ 2)

lemma Pos1.lift {v : Space → ℝ} (hv : Pos1 v) {ψ : Cfg N → ℝ} (h : Test ψ) (i : Fin N) :
    Integrable (fun x => kinAt i ψ x + v (x i) * ψ x ^ 2) ∧ 0 ≤ ∫ x, (kinAt i ψ x + v (x i) * ψ x ^ 2) := by
  have hi : Integrable (fun x => kinAt i ψ x + v (x i) * ψ x ^ 2) := (h.int_kinAt i).add (h.int_pot (li_one hv.1 i).1)
  refine ⟨hi, ?_⟩
  --> ⊢ 0 ≤ ∫ (x : Cfg N), kinAt i ψ x + v (x i) * ψ x ^ 2
  cases N with
  --> ψ : Cfg 0 → ℝ;  i : Fin 0  ⊢ 0 ≤ ∫ (x : Cfg 0), kinAt i ψ x + v (x i) * ψ x ^ 2
  | zero => exact i.elim0
  | succ N =>
    --> ψ : Cfg (N + 1) → ℝ;  i : Fin (N + 1)  ⊢ 0 ≤ ∫ (x : Cfg (N + 1)), kinAt i ψ x + v (x i) * ψ x ^ 2
    rw [(integral_ins i hi).2]
    --> ⊢ 0 ≤ ∫ (x : Cfg N) (y : Space), kinAt i ψ (ins i y x) + v (ins i y x i) * ψ (ins i y x) ^ 2
    refine integral_nonneg fun x => ?_
    --> x : Cfg N  ⊢ 0 x ≤ ∫ (y : Space), kinAt i ψ (ins i y x) + v (ins i y x i) * ψ (ins i y x) ^ 2
    simpa only [kin_slice1 h, ins_same, Pi.zero_apply] using hv.2 _ (h.slice1 i x)

lemma Pos1.sum {v : Space → ℝ} (hv : Pos1 v) (N : ℕ) : Pos fun x : Cfg N => ∑ i, v (x i) := by
  refine .intro (.sum fun i => li_one hv.1 i) fun ψ h _ => ?_
  --> ψ : Cfg N → ℝ;  h : Test ψ;  x✝ : Symm ψ  ⊢ 0 ≤ Form (fun x => ∑ i, v (x i)) ψ
  simp only [Form, kinetic_eq, Finset.sum_mul, ← Finset.sum_add_distrib]
  --> ⊢ 0 ≤ ∫ (x : Fin N → Space), ∑ x_1, (kinAt x_1 ψ x + v (x x_1) * ψ x ^ 2)
  rw [integral_finsetSum _ fun i _ => (hv.lift h i).1]
  --> ⊢ 0 ≤ ∑ i, ∫ (a : Cfg N), kinAt i ψ a + v (a i) * ψ a ^ 2
  exact Finset.sum_nonneg fun i _ => (hv.lift h i).2

/-- Particle `i` sees `v`, and wherever it is, the others see a potential for which the form is nonnegative. -/
lemma form_nonneg_of_slices {v : Space → ℝ} (hv : Pos1 v) {V ψ : Cfg (N + 1) → ℝ} (hV : LI V) (h : Test ψ)
    (i : Fin (N + 1)) (hs : ∀ y, 0 ≤ Form (fun x => V (ins i y x) - v y) fun x => ψ (ins i y x)) : 0 ≤ Form V ψ := by
  obtain ⟨h1, h2⟩ := hv.lift h i
  --> h1 : Integrable (fun x => kinAt i ψ x + v (x i) * ψ x ^ 2) volume
  --> h2 : 0 ≤ ∫ (x : Cfg (N + 1)), kinAt i ψ x + v (x i) * ψ x ^ 2
  refine h2.trans (sub_nonneg.1 ?_)
  --> ⊢ 0 ≤ Form V ψ - ∫ (x : Cfg (N + 1)), kinAt i ψ x + v (x i) * ψ x ^ 2
  rw [Form, ← integral_sub (h.int_form hV) h1, (integral_ins i ((h.int_form hV).sub' h1)).1]
  --> ⊢ 0 ≤ ∫ (y : Space) (x : Cfg N), kinetic ψ (ins i y x) + V (ins i y x) * ψ (ins i y x) ^ 2 - (kinAt i ψ (ins i y x) + v (ins i y x i) * ψ (ins i y x) ^ 2)
  refine integral_nonneg fun y => (hs y).trans_eq ?_
  --> y : Space  ⊢ (Form (fun x => V (ins i y x) - v y) fun x => ψ (ins i y x)) = ∫ (x : Cfg N), …
  unfold Form
  --> ⊢ ∫ (x : Fin N → Space), kinetic (fun x => ψ (ins i y x)) x + (fun x => V (ins i y x) - v y) x * (fun x => ψ (ins i y x)) x ^ 2 = …
  congr 1; ext x
  --> x : Fin N → Space
  --> ⊢ kinetic (fun x => ψ (ins i y x)) x + (fun x => V (ins i y x) - v y) x * (fun x => ψ (ins i y x)) x ^ 2 = kinetic ψ (ins i y x) + V (ins i y x) * ψ (ins i y x) ^ 2 - (kinAt i ψ (ins i y x) + v (ins i y x i) * ψ (ins i y x) ^ 2)
  simp only [kin_sliceN h, ins_same]; /-> ⊢ kinetic (fun x => ψ (ins i y x)) x + (V (ins i y x) - v y) * ψ (ins i y x) ^ 2 = kinAt i ψ (ins i y x) + kinetic (fun x => ψ (ins i y x)) x + V (ins i y x) * ψ (ins i y x) ^ 2 - (kinAt i ψ (ins i y x) + v y * ψ (ins i y x) ^ 2) -/ ring

end Bos
end

/-! ## Expectations in approximate ground states

When `-Δ/2 + V ≥ 0`, `Cone V U` says that `U` has expectation at most `o(1)` in states whose energy is `o(1)`. -/

noncomputable section
namespace Bos
open MeasureTheory Set
variable {N : ℕ}

def Cone (V U : Cfg N → ℝ) : Prop := ∀ η > 0, ∃ κ > 0, Pos fun x => V x - κ * (U x - η)

lemma Cone.mono_ae {V U W : Cfg N → ℝ} (h : Cone V U) (le : ∀ᵐ x, W x ≤ U x) : Cone V W := fun η hη => by
  --> ⊢ ∃ κ > 0, Pos fun x => V x - κ * (W x - η)
  obtain ⟨κ, hκ, h⟩ := h η hη
  --> κ : ℝ;  hκ : κ > 0;  h : Pos fun x => V x - κ * (U x - η)
  refine ⟨κ, hκ, h.mono_ae ?_⟩
  --> ⊢ ∀ᵐ (x : Cfg N), V x - κ * (U x - η) ≤ V x - κ * (W x - η)
  filter_upwards [le] with x hx
  --> x : Cfg N;  hx : W x ≤ U x
  gcongr

lemma Cone.mono {V U W : Cfg N → ℝ} (h : Cone V U) (le : ∀ x, W x ≤ U x) : Cone V W := h.mono_ae (.of_forall le)

lemma Cone.of_pos {V U : Cfg N → ℝ} (h : Pos fun x => V x - U x) : Cone V U :=
  fun η hη => ⟨1, one_pos, h.mono fun x => by linarith⟩

lemma Cone.cancel {V U : Cfg N → ℝ} {c : ℝ} (hc : 0 < c) (h : Cone V fun x => c * U x) : Cone V U := fun η hη => by
  --> ⊢ ∃ κ > 0, Pos fun x => V x - κ * (U x - η)
  obtain ⟨κ, hκ, h⟩ := h (c * η) (by positivity)
  --> κ : ℝ;  hκ : κ > 0;  h : Pos fun x => V x - κ * ((fun x => c * U x) x - c * η)
  exact ⟨κ * c, by positivity, h.mono fun x => by linarith⟩

lemma Cone.add {V U W : Cfg N → ℝ} (h : Cone V U) (g : Cone V W) : Cone V fun x => U x + W x := fun η hη => by
  --> ⊢ ∃ κ > 0, Pos fun x => V x - κ * ((fun x => U x + W x) x - η)
  obtain ⟨a, ha, h⟩ := h (η / 2) (by positivity)
  --> a : ℝ;  ha : a > 0;  h : Pos fun x => V x - a * (U x - η / 2)
  obtain ⟨b, hb, g⟩ := g (η / 2) (by positivity)
  --> b : ℝ;  hb : b > 0;  g : Pos fun x => V x - b * (W x - η / 2)
  refine ⟨a * b / (a + b), by positivity, (h.convex g (a := b / (a + b)) (by positivity) ?_).mono fun x => le_of_eq ?_⟩
  --> ⊢ b / (a + b) ≤ 1
  · rw [div_le_one (by positivity)]; /-> ⊢ b ≤ a + b -/ linarith
  --> x : Cfg N
  --> ⊢ b / (a + b) * (V x - a * (U x - η / 2)) + (1 - b / (a + b)) * (V x - b * (W x - η / 2)) = V x - a * b / (a + b) * ((fun x => U x + W x) x - η)
  · field_simp; /-> ⊢ b * (V x * 2 - a * (U x * 2 - η)) + (a + b - b) * (V x * 2 - b * (2 * W x - η)) = 2 * ((a + b) * V x - b * a * (U x + W x - η)) -/ ring

lemma ims_algebra {n : ℕ} (a b : Fin n → ℝ) {g g' κ C : ℝ} (p q : ℝ) (hκ : 0 < κ) (hC : κ * C ≤ 1 / 2)
    (ha : ∑ i, a i ^ 2 ≤ C) (h1 : g ^ 2 = 1 - κ * ∑ i, a i ^ 2) (h2 : g * g' = -κ * ∑ i, a i * b i) :
    (g * q + p * g') ^ 2 / 2 + κ * ∑ i, (a i * q + p * b i) ^ 2 / 2 ≤
      q ^ 2 / 2 + p ^ 2 * (κ + 2 * κ ^ 2 * C) * ∑ i, b i ^ 2 / 2 := by
  have e : ∑ i, (a i * q + p * b i) ^ 2 = q ^ 2 * ∑ i, a i ^ 2 + 2 * p * q * ∑ i, a i * b i + p ^ 2 * ∑ i, b i ^ 2 := by
    simp only [Finset.mul_sum, ← Finset.sum_add_distrib]
    --> ⊢ ∑ i, (a i * q + p * b i) ^ 2 = ∑ x, (q ^ 2 * a x ^ 2 + 2 * p * q * (a x * b x) + p ^ 2 * b x ^ 2)
    exact Finset.sum_congr rfl fun i _ => by ring
  have h3 : 1 / 2 ≤ g ^ 2 := by nlinarith
  have h4 : 1 / 2 * g' ^ 2 ≤ κ ^ 2 * (C * ∑ i, b i ^ 2) := calc
    _ ≤ g ^ 2 * g' ^ 2 := by gcongr
    _ = κ ^ 2 * (∑ i, a i * b i) ^ 2 := by rw [← mul_pow, h2]; /-> ⊢ (-κ * ∑ i, a i * b i) ^ 2 = κ ^ 2 * (∑ i, a i * b i) ^ 2 -/ ring
    _ ≤ κ ^ 2 * ((∑ i, a i ^ 2) * ∑ i, b i ^ 2) := by gcongr; /-> ⊢ (∑ i, a i * b i) ^ 2 ≤ (∑ i, a i ^ 2) * ∑ i, b i ^ 2 -/ exact Finset.sum_mul_sq_le_sq_mul_sq _ _ _
    _ ≤ _ := by gcongr
  rw [← Finset.sum_div, ← Finset.sum_div, e]
  --> ⊢ (g * q + p * g') ^ 2 / 2 + κ * ((q ^ 2 * ∑ i, a i ^ 2 + 2 * p * q * ∑ i, a i * b i + p ^ 2 * ∑ i, b i ^ 2) / 2) ≤ q ^ 2 / 2 + p ^ 2 * (κ + 2 * κ ^ 2 * C) * ((∑ i, b i ^ 2) / 2)
  linear_combination q ^ 2 / 2 * h1 + p * q * h2 + p ^ 2 * h4

/-- The IMS localisation formula. -/
lemma ims {n : ℕ} {V : Cfg N → ℝ} (hV : LI V) (hP : Pos V) (f U : Fin n → Cfg N → ℝ)
    (hf : ∀ i, ContDiff ℝ (⊤ : ℕ∞) (f i)) {C : ℝ} (hC : 0 < C) (h1 : ∀ x, ∑ i, f i x ^ 2 ≤ C)
    (h2 : ∀ x, ∑ i, kinetic (f i) x ≤ C) (hs : Symm fun x => ∑ i, f i x ^ 2) (hU : ∀ i, LI (U i))
    (h : ∀ i ψ, Test ψ → Symm ψ → 0 ≤ Form (fun x => V x - U i x) fun x => f i x * ψ x) :
    Cone V fun x => ∑ i, (f i x ^ 2 * U i x - kinetic (f i) x) := by
  intro η hη
  --> η : ℝ;  hη : η > 0
  --> ⊢ ∃ κ > 0, Pos fun x => V x - κ * ((fun x => ∑ i, (f i x ^ 2 * U i x - kinetic (f i) x)) x - η)
  obtain ⟨κ, hκ, k1, k2⟩ : ∃ κ > 0, κ * C ≤ 1 / 2 ∧ κ * (2 * C ^ 2) ≤ η :=
    ⟨min (1 / 2 / C) (η / (2 * C ^ 2)), by positivity, (le_div_iff₀ hC).1 (min_le_left _ _),
      (le_div_iff₀ (by positivity)).1 (min_le_right _ _)⟩
  have hp (x) : 0 < 1 - κ * ∑ i, f i x ^ 2 := by nlinarith [h1 x]
  obtain ⟨g, hg, gs, g2⟩ : ∃ g : Cfg N → ℝ, ContDiff ℝ (⊤ : ℕ∞) g ∧ Symm g ∧ ∀ x, g x ^ 2 = 1 - κ * ∑ i, f i x ^ 2 :=
    ⟨fun x => √(1 - κ * ∑ i, f i x ^ 2), ContDiff.sqrt (by fun_prop) fun x => (hp x).ne',
      fun i j x => congrArg (fun t => √(1 - κ * t)) (hs i j x), fun x => Real.sq_sqrt (hp x).le⟩
  have dg := hg.differentiable (by simp)
  --> dg : Differentiable ℝ g
  have df (i) := (hf i).differentiable (by simp)
  --> df : ∀ (i : Fin n), Differentiable ℝ (f i)
  have g3 (x v) : g x * fderiv ℝ g x v = -κ * ∑ i, f i x * fderiv ℝ (f i) x v := by
    have a := (dg x).hasFDerivAt.pow 2
    --> a : HasFDerivAt (fun x => g x ^ 2) ((2 • g x ^ (2 - 1)) • fderiv ℝ g x) x
    rw [funext g2] at a
    --> a : HasFDerivAt (fun x => 1 - κ * ∑ i, f i x ^ 2) ((2 • g x ^ (2 - 1)) • fderiv ℝ g x) x
    have b := ((HasFDerivAt.fun_sum (u := .univ) fun i _ => (df i x).hasFDerivAt.pow 2).const_mul κ).const_sub 1
    --> b : HasFDerivAt (fun x => 1 - κ * ∑ i, f i x ^ 2) (-(κ • ∑ i, (2 • f i x ^ (2 - 1)) • fderiv ℝ (f i) x)) x
    have := congrArg (· v) (a.unique b)
    --> this : ((2 • g x ^ (2 - 1)) • fderiv ℝ g x) v = (-(κ • ∑ i, (2 • f i x ^ (2 - 1)) • fderiv ℝ (f i) x)) v
    simp [mul_assoc, ← Finset.mul_sum] at this
    --> this : 2 * (g x * (fderiv ℝ g x) v) = -(κ * (2 * ∑ i, f i x * (fderiv ℝ (f i) x) v))
    linarith
  have li : LI fun x => V x - κ * (∑ i, (f i x ^ 2 * U i x - kinetic (f i) x) - η) := by
    refine hV.sub (((LI.sum fun i => ((hU i).mul ((hf i).continuous.fun_pow 2)).sub (.cont ?_)).sub (.const η)).cmul κ)
    --> i : Fin n  ⊢ Continuous (kinetic (f i))
    have := (hf i).continuous_fderiv (by simp)
    --> this : Continuous (fderiv ℝ (f i))
    unfold kinetic; /-> ⊢ Continuous fun x => ∑ i_1, ∑ k, (fderiv ℝ (f i) x) (Pi.single i_1 (EuclideanSpace.single k 1)) ^ 2 / 2 -/ fun_prop
  refine ⟨κ, hκ, .intro li fun ψ ht hψ => ?_⟩
  --> ψ : Cfg N → ℝ;  ht : Test ψ;  hψ : Symm ψ
  --> ⊢ 0 ≤ Form (fun x => V x - κ * ((fun x => ∑ i, (f i x ^ 2 * U i x - kinetic (f i) x)) x - η)) ψ
  have p0 := hP.elim hV (ht.mul hg) fun i j x => by simp only [gs i j x, hψ i j x]
  --> p0 : 0 ≤ Form V fun x => g x * ψ x
  have p1 := Finset.sum_nonneg fun i (_ : i ∈ Finset.univ) => h i ψ ht hψ
  --> p1 : 0 ≤ ∑ i, Form (fun x => V x - U i x) fun x => f i x * ψ x
  have i0 := (ht.mul hg).int_form hV
  --> i0 : Integrable (fun x => kinetic (fun x => g x * ψ x) x + V x * (g x * ψ x) ^ 2) volume
  have i1 (i) (_ : i ∈ Finset.univ) := (ht.mul (hf i)).int_form (hV.sub (hU i))
  --> i1 : ∀ i ∈ Finset.univ, Integrable (fun x => kinetic (fun x => f i x * ψ x) x + (V x - U i x) * (f i x * ψ x) ^ 2) volume
  have i2 := (integrable_finsetSum _ i1).const_mul κ
  --> i2 : Integrable (fun x => κ * ∑ i, (kinetic (fun x => f i x * ψ x) x + (V x - U i x) * (f i x * ψ x) ^ 2)) volume
  refine (add_nonneg p0 (mul_nonneg hκ.le p1)).trans ?_
  --> ⊢ ((Form V fun x => g x * ψ x) + κ * ∑ i, Form (fun x => V x - U i x) fun x => f i x * ψ x) ≤ …
  unfold Form
  --> ⊢ (∫ (x : Fin N → Space), kinetic (fun x => g x * ψ x) x + V x * (fun x => g x * ψ x) x ^ 2) + κ * ∑ i, ∫ (x : Fin N → Space), kinetic (fun x => f i x * ψ x) x + (fun x => V x - U i x) x * (fun x => f i x * ψ x) x ^ 2 ≤ ∫ (x : Fin N → Space), kinetic ψ x + … x * ψ x ^ 2
  rw [← integral_finsetSum _ i1, ← integral_const_mul, ← integral_add i0 i2]
  --> ⊢ ∫ (a : Fin N → Space), kinetic (fun x => g x * ψ x) a + V a * (g a * ψ a) ^ 2 + κ * ∑ i, (kinetic (fun x => f i x * ψ x) a + (V a - U i a) * (f i a * ψ a) ^ 2) ≤ …
  refine integral_mono (i0.add i2) (ht.int_form li) fun x => ?_
  --> x : Fin N → Space
  --> ⊢ kinetic (fun x => g x * ψ x) x + V x * (g x * ψ x) ^ 2 + κ * ∑ i, (kinetic (fun x => f i x * ψ x) x + (V x - U i x) * (f i x * ψ x) ^ 2) ≤ …
  have key : kinetic (fun x => g x * ψ x) x + κ * ∑ i, kinetic (fun x => f i x * ψ x) x ≤
      kinetic ψ x + ψ x ^ 2 * (κ + 2 * κ ^ 2 * C) * ∑ i, kinetic (f i) x := by
    have e (φ : Cfg N → ℝ) : kinetic φ x =
        ∑ p : Fin N × Fin 3, fderiv ℝ φ x (Pi.single p.1 (EuclideanSpace.single p.2 1)) ^ 2 / 2 := by
      rw [Fintype.sum_prod_type]; /-> ⊢ kinetic φ x = ∑ x_1, ∑ y, (fderiv ℝ φ x) (Pi.single (x_1, y).1 (EuclideanSpace.single (x_1, y).2 1)) ^ 2 / 2 -/ rfl
    simp only [e]
    --> ⊢ ∑ p, (fderiv ℝ (fun x => g x * ψ x) x) (Pi.single p.1 (EuclideanSpace.single p.2 1)) ^ 2 / 2 + κ * ∑ x_1, ∑ p, (fderiv ℝ (fun x => f x_1 x * ψ x) x) (Pi.single p.1 (EuclideanSpace.single p.2 1)) ^ 2 / 2 ≤ ∑ p, (fderiv ℝ ψ x) (Pi.single p.1 (EuclideanSpace.single p.2 1)) ^ 2 / 2 + ψ x ^ 2 * (κ + 2 * κ ^ 2 * C) * ∑ x_1, ∑ p, (fderiv ℝ (f x_1) x) (Pi.single p.1 (EuclideanSpace.single p.2 1)) ^ 2 / 2
    rw [Finset.sum_comm, Finset.mul_sum, Finset.sum_comm (γ := Fin n), Finset.mul_sum, ← Finset.sum_add_distrib,
      ← Finset.sum_add_distrib]
    --> ⊢ ∑ x_1, ((fderiv ℝ (fun x => g x * ψ x) x) (Pi.single x_1.1 (EuclideanSpace.single x_1.2 1)) ^ 2 / 2 + κ * ∑ x_2, (fderiv ℝ (fun x => f x_2 x * ψ x) x) (Pi.single x_1.1 (EuclideanSpace.single x_1.2 1)) ^ 2 / 2) ≤ ∑ x_1, ((fderiv ℝ ψ x) (Pi.single x_1.1 (EuclideanSpace.single x_1.2 1)) ^ 2 / 2 + ψ x ^ 2 * (κ + 2 * κ ^ 2 * C) * ∑ x_2, (fderiv ℝ (f x_2) x) (Pi.single x_1.1 (EuclideanSpace.single x_1.2 1)) ^ 2 / 2)
    refine Finset.sum_le_sum fun p _ => ?_
    --> p : Fin N × Fin 3;  x✝ : p ∈ Finset.univ
    --> ⊢ (fderiv ℝ (fun x => g x * ψ x) x) (Pi.single p.1 (EuclideanSpace.single p.2 1)) ^ 2 / 2 + κ * ∑ x_1, (fderiv ℝ (fun x => f x_1 x * ψ x) x) (Pi.single p.1 (EuclideanSpace.single p.2 1)) ^ 2 / 2 ≤ (fderiv ℝ ψ x) (Pi.single p.1 (EuclideanSpace.single p.2 1)) ^ 2 / 2 + ψ x ^ 2 * (κ + 2 * κ ^ 2 * C) * ∑ x_1, (fderiv ℝ (f x_1) x) (Pi.single p.1 (EuclideanSpace.single p.2 1)) ^ 2 / 2
    simp only [fderiv_fun_mul (dg x) (ht.diff x), fderiv_fun_mul (df _ x) (ht.diff x), _root_.add_apply,
      _root_.smul_apply, smul_eq_mul]
    --> ⊢ (g x * … + ψ x * (fderiv ℝ g x) …) ^ 2 / 2 + κ * ∑ x_1, (f x_1 x * (fderiv ℝ ψ x) (Pi.single p.1 (EuclideanSpace.single p.2 1)) + ψ x * (fderiv ℝ (f x_1) x) (Pi.single p.1 (EuclideanSpace.single p.2 1))) ^ 2 / 2 ≤ (fderiv ℝ ψ x) (Pi.single p.1 (EuclideanSpace.single p.2 1)) ^ 2 / 2 + ψ x ^ 2 * (κ + 2 * κ ^ 2 * C) * ∑ x_1, (fderiv ℝ (f x_1) x) (Pi.single p.1 (EuclideanSpace.single p.2 1)) ^ 2 / 2
    exact ims_algebra _ _ _ _ hκ k1 (h1 x) (g2 x) (g3 x _)
  have e : ∑ i, (V x - U i x) * (f i x * ψ x) ^ 2 = ψ x ^ 2 * (V x * ∑ i, f i x ^ 2 - ∑ i, f i x ^ 2 * U i x) := by
    simp only [Finset.mul_sum, ← Finset.sum_sub_distrib]
    --> ⊢ ∑ i, (V x - U i x) * (f i x * ψ x) ^ 2 = ∑ i, ψ x ^ 2 * (V x * f i x ^ 2 - f i x ^ 2 * U i x)
    exact Finset.sum_congr rfl fun i _ => by ring
  simp only [Finset.sum_add_distrib, Finset.sum_sub_distrib, e]
  --> ⊢ … + κ * (∑ x_1, kinetic (fun x => f x_1 x * ψ x) x + ψ x ^ 2 * (V x * ∑ i, f i x ^ 2 - ∑ i, f i x ^ 2 * U i x)) ≤ kinetic ψ x + (V x - κ * (∑ i, f i x ^ 2 * U i x - ∑ x_1, kinetic (f x_1) x - η)) * ψ x ^ 2
  linear_combination key + V x * ψ x ^ 2 * g2 x + (2 * κ ^ 2 * C * ψ x ^ 2) * h2 x + (κ * ψ x ^ 2) * k2

/-- Weighting one particle of an approximate ground state by `f` can't take the others below their lowest energy. -/
lemma agmon {l E E' : ℝ} (hP : Low (N + 1) l E') {f w : Space → ℝ} (hf : ContDiff ℝ (⊤ : ℕ∞) f) {C : ℝ} (hC : 0 < C)
    (h1 : ∀ y, f y ^ 2 ≤ C) (h2 : ∀ y, kin1 f y ≤ C) (hw : Continuous w) (pw : Pos1 fun y => w y - ‖y‖⁻¹)
    (U : Space → Cfg N → ℝ) (hU : Continuous ↿U) (pU : ∀ y, Pos fun x => Ham l x - E - U y x) :
    Cone (fun x : Cfg (N + 1) => Ham l x - E') fun x => ∑ i, (f (x i) ^ 2 *
      (E - E' + U (x i) (fun j => x (i.succAbove j)) - w (x i) + l * ∑ j, ‖x i - x j‖⁻¹) - kin1 f (x i)) := by
  have df := hf.differentiable (by simp)
  --> df : Differentiable ℝ f
  have k (i : Fin (N + 1)) (x) : kinetic (fun x => f (x i)) x = kin1 f (x i) := by
    have e (v) : fderiv ℝ (fun x : Cfg (N + 1) => f (x i)) x v = fderiv ℝ f (x i) (v i) :=
      fderiv_of_line (by fun_prop) df fun t => rfl
    simp [kinetic, e, Fin.sum_univ_succAbove _ i, kin1]
  have li (i : Fin (N + 1)) : LI fun x : Cfg (N + 1) =>
      E - E' + U (x i) (fun j => x (i.succAbove j)) - w (x i) + l * ∑ j, ‖x i - x j‖⁻¹ :=
    .add (.cont (by fun_prop)) ((LI.sum fun j => li_pair i j).cmul l)
  have liV := (li_ham (N := N + 1) l).sub (.const E')
  --> liV : LI fun x => Ham l x - E'
  simp only [← k]
  --> ⊢ Cone (fun x => Ham l x - E') fun x => ∑ x_1, (f (x x_1) ^ 2 * ((E - E' + U (x x_1) fun j => x (x_1.succAbove j)) - w (x x_1) + l * ∑ j, ‖x x_1 - x j‖⁻¹) - kinetic (fun x => f (x x_1)) x)
  refine ims liV hP (fun i x => f (x i)) _ (fun i => by fun_prop) (C := ∑ _i : Fin (N + 1), C) (by positivity)
    (fun x => Finset.sum_le_sum fun i _ => h1 _) (fun x => Finset.sum_le_sum fun i _ => (k i x).trans_le (h2 _))
    (fun i j x => Equiv.sum_comp (Equiv.swap i j) fun k => f (x k) ^ 2) li fun i ψ ht hs => ?_
  --> i : Fin (N + 1);  ψ : Cfg (N + 1) → ℝ;  ht : Test ψ;  hs : Symm ψ
  --> ⊢ 0 ≤ Form (fun x => Ham l x - E' - ((E - E' + U (x i) fun j => x (i.succAbove j)) - w (x i) + l * ∑ j, ‖x i - x j‖⁻¹)) fun x => f (x i) * ψ x
  have ht' := ht.mul (f := fun x => f (x i)) (by fun_prop)
  --> ht' : Test fun x => f (x i) * ψ x
  refine form_nonneg_of_slices pw (liV.sub (li i)) ht' i fun y => ?_
  --> y : Space
  --> ⊢ 0 ≤ Form (fun x => Ham l (ins i y x) - E' - ((E - E' + U (ins i y x i) fun j => ins i y x (i.succAbove j)) - w (ins i y x i) + l * ∑ j, ‖ins i y x i - ins i y x j‖⁻¹) - (w y - ‖y‖⁻¹)) fun x => f (ins i y x i) * ψ (ins i y x)
  refine ((pU y).elim (((li_ham l).sub (.const E)).sub (.cont (by fun_prop))) (ht'.sliceN i y) ?_).trans_eq ?_
  --> ⊢ Symm fun x => f (ins i y x i) * ψ (ins i y x)
  · intro a b x
    --> a b : Fin N;  x : Fin N → Space
    --> ⊢ (fun x => f (ins i y x i) * ψ (ins i y x)) (x ∘ ⇑(Equiv.swap a b)) = (fun x => f (ins i y x i) * ψ (ins i y x)) x
    simp only [ins_same]
    --> ⊢ f y * ψ (ins i y (x ∘ ⇑(Equiv.swap a b))) = f y * ψ (ins i y x)
    rw [← hs (i.succAbove a) (i.succAbove b) (ins i y x)]
    --> ⊢ … = f y * ψ (ins i y x ∘ ⇑(Equiv.swap (i.succAbove a) (i.succAbove b)))
    congr 2
    --> ⊢ ins i y (x ∘ ⇑(Equiv.swap a b)) = ins i y x ∘ ⇑(Equiv.swap (i.succAbove a) (i.succAbove b))
    rw [funext_iff, Fin.forall_iff_succAbove i]
    --> ⊢ ins i y (x ∘ ⇑(Equiv.swap a b)) i = (ins i y x ∘ …) i ∧ ∀ (i_1 : Fin N), ins i y (x ∘ ⇑(Equiv.swap a b)) (i.succAbove i_1) = (ins i y x ∘ ⇑(Equiv.swap (i.succAbove a) (i.succAbove b))) (i.succAbove i_1)
    simp [Equiv.swap_apply_of_ne_of_ne, Fin.succAbove_right_injective.swap_apply]
  --> ⊢ (Form (fun x => Ham l x - E - U y x) …) = Form (fun x => Ham l (ins i y x) - E' - ((E - E' + U (ins i y x i) fun j => ins i y x (i.succAbove j)) - w (ins i y x i) + l * ∑ j, ‖ins i y x i - ins i y x j‖⁻¹) - (w y - ‖y‖⁻¹)) fun x => f (ins i y x i) * ψ (ins i y x)
  · congr 1; ext x
    --> x : Cfg N  ⊢ Ham l x - E - U y x = …
    simp only [ham_split l i, ins_same, ins_above]
    --> ⊢ Ham l x - E - U y x = (Ham l fun j => x j) + l * ∑ x_1, ‖y - ins i y x x_1‖⁻¹ - ‖y‖⁻¹ - E' - ((E - E' + U y fun j => x j) - w y + l * ∑ x_1, ‖y - ins i y x x_1‖⁻¹) - (w y - ‖y‖⁻¹)
    ring

/-! ## Product trial states -/

lemma low_le_product {l E : ℝ} (hl : 0 ≤ l) (h : Low N l E) {v : Space → ℝ} (hv : Test v) (h1 : ∫ y, v y ^ 2 = 1) :
    E ≤ N * (∫ y, (kin1 v y - ‖y‖⁻¹ * v y ^ 2)) + l / 2 * N ^ 2 * ∫ y, v y ^ 2 * ∫ z, ‖z - y‖⁻¹ * v z ^ 2 := by
  obtain ⟨P, hP⟩ : ∃ P : (n : ℕ) → Cfg n → ℝ, ∀ n, P n = fun x => ∏ i, v (x i) := ⟨_, fun _ => rfl⟩
  have ht (n) : Test (P n) := by
    have := hv.1
    --> this : ContDiff ℝ (↑⊤) v
    rw [hP]
    --> ⊢ Test fun x => ∏ i, v (x i)
    refine ⟨contDiff_prod fun i _ => by fun_prop, .intro (isCompact_univ_pi fun _ => hv.2) fun x hx => ?_⟩
    --> x : Cfg n;  hx : x ∉ univ.pi fun x => tsupport v  ⊢ ∏ i, v (x i) = 0
    obtain ⟨i, hi⟩ : ∃ i, x i ∉ tsupport v := by simpa using hx
    exact Finset.prod_eq_zero (Finset.mem_univ i) (image_eq_zero_of_notMem_tsupport hi)
  have norm (n) : ∫ x, P n x ^ 2 = 1 := by
    simp only [hP, ← Finset.prod_pow]
    --> ⊢ ∫ (x : Cfg n), ∏ x_1, v (x x_1) ^ 2 = 1
    rw [integral_fintype_prod_volume_eq_prod fun _ y => v y ^ 2]; /-> ⊢ ∏ i, ∫ (x : Space), v x ^ 2 = 1 -/ simp [h1]
  have split {n} (i y x) : P (n + 1) (ins i y x) = v y * P n x := by simp [hP, Fin.prod_univ_succAbove _ i]
  have one (n) (j : Fin n) (y) : ∫ x : Cfg n, ‖x j - y‖⁻¹ * P n x ^ 2 = ∫ z, ‖z - y‖⁻¹ * v z ^ 2 := by
    cases n with
    --> j : Fin 0  ⊢ ∫ (x : Cfg 0), ‖x j - y‖⁻¹ * P 0 x ^ 2 = ∫ (z : Space), ‖z - y‖⁻¹ * v z ^ 2
    | zero => exact j.elim0
    | succ n =>
      --> j : Fin (n + 1)
      --> ⊢ ∫ (x : Cfg (n + 1)), ‖x j - y‖⁻¹ * P (n + 1) x ^ 2 = ∫ (z : Space), ‖z - y‖⁻¹ * v z ^ 2
      rw [(integral_ins j ((ht _).int_pot (li_point li_coulomb j y).1)).1]
      --> ⊢ ∫ (y_1 : Space) (x : Cfg n), ‖ins j y_1 x j - y‖⁻¹ * P (n + 1) (ins j y_1 x) ^ 2 = ∫ (z : Space), ‖z - y‖⁻¹ * v z ^ 2
      simp only [split, ins_same, mul_pow, ← mul_assoc, integral_const_mul, norm, mul_one]
  have i1 (i : Fin N) := ((ht N).int_kinAt i).sub' ((ht N).int_pot (li_one li_coulomb i).1)
  --> i1 : ∀ (i : Fin N), Integrable (fun a => kinAt i (P N) a - ‖a i‖⁻¹ * P N a ^ 2) volume
  have i2 (i j : Fin N) := (ht N).int_pot (li_pair i j).1
  --> i2 : ∀ (i j : Fin N), Integrable (fun x => ‖x i - x j‖⁻¹ * P N x ^ 2) volume
  have e1 (i : Fin N) : ∫ x, (kinAt i (P N) x - ‖x i‖⁻¹ * P N x ^ 2) = ∫ y, (kin1 v y - ‖y‖⁻¹ * v y ^ 2) := by
    cases N with
    --> h : Low 0 l E;  i1 : ∀ (i : Fin 0), Integrable (fun a => kinAt i (P 0) a - ‖a i‖⁻¹ * P 0 a ^ 2) volume
    --> i2 : ∀ (i j : Fin 0), Integrable (fun x => ‖x i - x j‖⁻¹ * P 0 x ^ 2) volume;  i : Fin 0
    --> ⊢ ∫ (x : Cfg 0), kinAt i (P 0) x - ‖x i‖⁻¹ * P 0 x ^ 2 = ∫ (y : Space), kin1 v y - ‖y‖⁻¹ * v y ^ 2
    | zero => exact i.elim0
    | succ n =>
      --> n : ℕ;  h : Low (n + 1) l E
      --> i1 : ∀ (i : Fin (n + 1)), Integrable (fun a => kinAt i (P (n + 1)) a - ‖a i‖⁻¹ * P (n + 1) a ^ 2) volume
      --> i2 : ∀ (i j : Fin (n + 1)), Integrable (fun x => ‖x i - x j‖⁻¹ * P (n + 1) x ^ 2) volume
      --> i : Fin (n + 1)  ⊢ ∫ (x : Cfg (n + 1)), kinAt i (P (n + 1)) x - ‖x i‖⁻¹ * P (n + 1) x ^ 2 = …
      rw [(integral_ins i (i1 i)).1]
      --> ⊢ ∫ (y : Space) (x : Cfg n), kinAt i (P (n + 1)) (ins i y x) - ‖ins i y x i‖⁻¹ * P (n + 1) (ins i y x) ^ 2 = …
      congr 1; ext y
      --> y : Space  ⊢ ∫ (x : Cfg n), … = kin1 v y - ‖y‖⁻¹ * v y ^ 2
      rw [← mul_one (kin1 v y - _), ← norm n, ← integral_const_mul]
      --> ⊢ … = ∫ (a : Cfg n), (kin1 v y - ‖y‖⁻¹ * v y ^ 2) * P n a ^ 2
      congr 1; ext x
      --> x : Cfg n  ⊢ … = (kin1 v y - ‖y‖⁻¹ * v y ^ 2) * P n x ^ 2
      simp only [kin_slice1 (ht _), split, ins_same, kin1, fderiv_mul_const (hv.diff y), _root_.smul_apply,
        smul_eq_mul, Fin.sum_univ_three]
      --> ⊢ (P n x * (fderiv ℝ v y) (EuclideanSpace.single 0 1)) ^ 2 / 2 + (P n x * (fderiv ℝ v y) (EuclideanSpace.single 1 1)) ^ 2 / 2 + (P n x * (fderiv ℝ v y) (EuclideanSpace.single 2 1)) ^ 2 / 2 - ‖y‖⁻¹ * (v y * P n x) ^ 2 = ((fderiv ℝ v y) (EuclideanSpace.single 0 1) ^ 2 / 2 + (fderiv ℝ v y) (EuclideanSpace.single 1 1) ^ 2 / 2 + (fderiv ℝ v y) (EuclideanSpace.single 2 1) ^ 2 / 2 - ‖y‖⁻¹ * v y ^ 2) * P n x ^ 2
      ring
  have e2 (i j : Fin N) : ∫ x : Cfg N, ‖x i - x j‖⁻¹ * P N x ^ 2 ≤ ∫ y, v y ^ 2 * ∫ z, ‖z - y‖⁻¹ * v z ^ 2 := by
    cases N with
    --> h : Low 0 l E;  i1 : ∀ (i : Fin 0), Integrable (fun a => kinAt i (P 0) a - ‖a i‖⁻¹ * P 0 a ^ 2) volume
    --> i2 : ∀ (i j : Fin 0), Integrable (fun x => ‖x i - x j‖⁻¹ * P 0 x ^ 2) volume
    --> e1 : ∀ (i : Fin 0), ∫ (x : Cfg 0), kinAt i (P 0) x - ‖x i‖⁻¹ * P 0 x ^ 2 = …;  i j : Fin 0
    --> ⊢ ∫ (x : Cfg 0), ‖x i - x j‖⁻¹ * P 0 x ^ 2 ≤ ∫ (y : Space), v y ^ 2 * ∫ (z : Space), ‖z - y‖⁻¹ * v z ^ 2
    | zero => exact i.elim0
    | succ n =>
      --> n : ℕ;  h : Low (n + 1) l E
      --> i1 : ∀ (i : Fin (n + 1)), Integrable (fun a => kinAt i (P (n + 1)) a - ‖a i‖⁻¹ * P (n + 1) a ^ 2) volume
      --> i2 : ∀ (i j : Fin (n + 1)), Integrable (fun x => ‖x i - x j‖⁻¹ * P (n + 1) x ^ 2) volume
      --> e1 : ∀ (i : Fin (n + 1)), ∫ (x : Cfg (n + 1)), kinAt i (P (n + 1)) x - ‖x i‖⁻¹ * P (n + 1) x ^ 2 = …
      --> i j : Fin (n + 1)  ⊢ ∫ (x : Cfg (n + 1)), ‖x i - x j‖⁻¹ * P (n + 1) x ^ 2 ≤ …
      revert i
      --> ⊢ ∀ (i : Fin (n + 1)), …
      rw [Fin.forall_iff_succAbove j]
      --> ⊢ ∫ (x : Cfg (n + 1)), ‖x j - x j‖⁻¹ * P (n + 1) x ^ 2 ≤ … ∧ ∀ (i : Fin n), ∫ (x : Cfg (n + 1)), ‖x (j.succAbove i) - x j‖⁻¹ * P (n + 1) x ^ 2 ≤ ∫ (y : Space), v y ^ 2 * ∫ (z : Space), ‖z - y‖⁻¹ * v z ^ 2
      refine ⟨by simp; positivity, fun i => le_of_eq ?_⟩
      --> i : Fin n
      --> ⊢ ∫ (x : Cfg (n + 1)), ‖x (j.succAbove i) - x j‖⁻¹ * P (n + 1) x ^ 2 = ∫ (y : Space), v y ^ 2 * ∫ (z : Space), ‖z - y‖⁻¹ * v z ^ 2
      rw [(integral_ins j (i2 _ _)).1]
      --> ⊢ ∫ (y : Space) (x : Cfg n), ‖ins j y x (j.succAbove i) - ins j y x j‖⁻¹ * P (n + 1) (ins j y x) ^ 2 = …
      congr 1; ext y
      --> y : Space  ⊢ ∫ (x : Cfg n), … = …
      rw [← one n i y, ← integral_const_mul]
      --> ⊢ … = ∫ (a : Cfg n), v y ^ 2 * (‖a i - y‖⁻¹ * P n a ^ 2)
      congr 1; ext x
      --> x : Cfg n
      --> ⊢ ‖ins j y x (j.succAbove i) - ins j y x j‖⁻¹ * P (n + 1) (ins j y x) ^ 2 = v y ^ 2 * (‖x i - y‖⁻¹ * P n x ^ 2)
      simp only [split, ins_same, ins_above]; /-> ⊢ ‖x i - y‖⁻¹ * (v y * P n x) ^ 2 = v y ^ 2 * (‖x i - y‖⁻¹ * P n x ^ 2) -/ ring
  refine ((pos_iff (li_ham l) E).1 h (P N) ⟨(ht N).1, (ht N).2, fun i j x => ?_, norm N⟩).trans ?_
  --> i j : Fin N;  x : Fin N → Space  ⊢ P N (x ∘ ⇑(Equiv.swap i j)) = P N x
  · rw [hP]; /-> ⊢ (fun x => ∏ i, v (x i)) (x ∘ ⇑(Equiv.swap i j)) = (fun x => ∏ i, v (x i)) x -/ exact Equiv.prod_comp (Equiv.swap i j) fun k => v (x k)
  --> ⊢ Form (Ham l) (P N) ≤ …
  have i3 (i : Fin N) := integrable_finsetSum .univ fun j _ => i2 i j
  --> i3 : ∀ (i : Fin N), Integrable (fun a => ∑ i_1, ‖a i - a i_1‖⁻¹ * P N a ^ 2) volume
  calc Form (Ham l) (P N)
      = ∫ x, (∑ i, (kinAt i (P N) x - ‖x i‖⁻¹ * P N x ^ 2) + l / 2 * ∑ i, ∑ j, ‖x i - x j‖⁻¹ * P N x ^ 2) := by
        unfold Form; congr 1; ext x
        --> x : Fin N → Space  ⊢ kinetic (P N) x + Ham l x * P N x ^ 2 = …
        simp only [Finset.sum_sub_distrib, ← Finset.sum_mul, Ham, kinetic_eq]; /-> ⊢ ∑ i, kinAt i (P N) x + (l / 2 * ∑ i, ∑ j, ‖x i - x j‖⁻¹ - ∑ i, ‖x i‖⁻¹) * P N x ^ 2 = ∑ i, kinAt i (P N) x - (∑ i, ‖x i‖⁻¹) * P N x ^ 2 + l / 2 * ((∑ i, ∑ i_1, ‖x i - x i_1‖⁻¹) * P N x ^ 2) -/ ring
    _ ≤ ∑ _i : Fin N, (∫ y, (kin1 v y - ‖y‖⁻¹ * v y ^ 2)) +
          l / 2 * ∑ _i : Fin N, ∑ _j : Fin N, ∫ y, v y ^ 2 * ∫ z, ‖z - y‖⁻¹ * v z ^ 2 := by
        rw [integral_add (integrable_finsetSum _ fun i _ => i1 i) ((integrable_finsetSum _ fun i _ => i3 i).const_mul _),
          integral_const_mul, integral_finsetSum _ fun i _ => i1 i, integral_finsetSum _ fun i _ => i3 i]
        --> ⊢ (∑ i, ∫ (a : Cfg N), kinAt i (P N) a - ‖a i‖⁻¹ * P N a ^ 2) + l / 2 * ∑ i, ∫ (a : Cfg N), ∑ i_1, ‖a i - a i_1‖⁻¹ * P N a ^ 2 ∂volume ≤ …
        simp only [e1]
        --> ⊢ (∑ x, …) + l / 2 * ∑ i, ∫ (a : Cfg N), ∑ i_1, ‖a i - a i_1‖⁻¹ * P N a ^ 2 ∂volume ≤ (∑ x, ∫ (y : Space), kin1 v y - ‖y‖⁻¹ * v y ^ 2) + …
        gcongr _ + _ * ∑ i, ?_ with i
        --> i : Fin N;  a✝ : i ∈ Finset.univ
        --> ⊢ ∫ (a : Cfg N), ∑ i_1, ‖a i - a i_1‖⁻¹ * P N a ^ 2 ∂volume ≤ ∑ _j, ∫ (y : Space), v y ^ 2 * ∫ (z : Space), ‖z - y‖⁻¹ * v z ^ 2
        rw [integral_finsetSum _ fun j _ => i2 i j]
        --> ⊢ ∑ i_1, ∫ (a : Cfg N), ‖a i - a i_1‖⁻¹ * P N a ^ 2 ∂volume ≤ …
        exact Finset.sum_le_sum fun j _ => e2 i j
    _ = _ := by simp only [Finset.sum_const, Finset.card_fin, nsmul_eq_mul]; /-> ⊢ … + l / 2 * (↑N * (↑N * …)) = (↑N * ∫ (y : Space), kin1 v y - ‖y‖⁻¹ * v y ^ 2) + l / 2 * ↑N ^ 2 * ∫ (y : Space), v y ^ 2 * ∫ (z : Space), ‖z - y‖⁻¹ * v z ^ 2 -/ ring

/-! ## One particle in a radial potential -/

lemma integral_radial (f : ℝ → ℝ) : ∫ y : Space, f ‖y‖ = 4 * Real.pi * ∫ r in Ioi 0, r ^ 2 * f r := by
  rw [integral_fun_norm_addHaar]
  simp [Measure.real, ENNReal.toReal_ofReal (by positivity : 0 ≤ Real.pi * 4 / 3)]
  ring

lemma integral_nonneg_of_rays {F : Space → ℝ} (h : ∀ e : Space, ‖e‖ = 1 → 0 ≤ ∫ r in Ioi (0 : ℝ), r ^ 2 * F (r • e)) :
    0 ≤ ∫ y, F y := by
  have e1 : ∫ y, F y = ∫ x : ({0}ᶜ : Set Space), F x.1 ∂((volume : Measure Space).comap Subtype.val) := by
    rw [integral_subtype_comap (measurableSet_singleton _).compl F, restrict_compl_singleton]
  have e2 := (volume : Measure Space).measurePreserving_homeomorphUnitSphereProd.integral_comp
    (Homeomorph.measurableEmbedding _) fun p => F ((homeomorphUnitSphereProd Space).symm p).1
  --> e2 : ∫ (x : ↑{0}ᶜ), F ↑((homeomorphUnitSphereProd Space).symm ((homeomorphUnitSphereProd Space) x)) ∂Measure.comap Subtype.val volume = ∫ (y : ↑(Metric.sphere 0 1) × ↑(Ioi 0)), F ↑((homeomorphUnitSphereProd Space).symm y) ∂volume.toSphere.prod (Measure.volumeIoiPow (Module.finrank ℝ Space - 1))
  simp only [Homeomorph.symm_apply_apply] at e2
  --> e2 : ∫ (x : ↑{0}ᶜ), F ↑x ∂Measure.comap Subtype.val volume = …
  rw [e1, e2]
  --> ⊢ 0 ≤ ∫ (y : ↑(Metric.sphere 0 1) × ↑(Ioi 0)), F ↑((homeomorphUnitSphereProd Space).symm y) ∂volume.toSphere.prod (Measure.volumeIoiPow (Module.finrank ℝ Space - 1))
  by_contra hn
  --> hn : ¬0 ≤ ∫ (y : ↑(Metric.sphere 0 1) × ↑(Ioi 0)), F ↑((homeomorphUnitSphereProd Space).symm y) ∂volume.toSphere.prod (Measure.volumeIoiPow (Module.finrank ℝ Space - 1))
  --> ⊢ False
  refine hn ?_
  --> ⊢ 0 ≤ ∫ (y : ↑(Metric.sphere 0 1) × ↑(Ioi 0)), F ↑((homeomorphUnitSphereProd Space).symm y) ∂volume.toSphere.prod (Measure.volumeIoiPow (Module.finrank ℝ Space - 1))
  rw [integral_prod _ (.of_integral_ne_zero fun e => hn e.ge)]
  --> ⊢ 0 ≤ ∫ (x : ↑(Metric.sphere 0 1)), ∫ (y : ↑(Ioi 0)), F ↑(… (x, y)) ∂Measure.volumeIoiPow (Module.finrank ℝ Space - 1) ∂volume.toSphere
  refine integral_nonneg fun e => (h e.1 (by simp)).trans_eq ?_
  --> e : ↑(Metric.sphere 0 1)
  --> ⊢ ∫ (r : ℝ) in Ioi 0, r ^ 2 * F (r • ↑e) = ∫ (y : ↑(Ioi 0)), F ↑(… (e, y)) ∂…
  simp only [Measure.volumeIoiPow, ENNReal.ofReal, homeomorphUnitSphereProd_symm_apply_coe]
  --> ⊢ … = ∫ (y : ↑(Ioi 0)), F (↑y • ↑e) ∂(Measure.comap Subtype.val volume).withDensity fun r => ↑(↑r ^ (Module.finrank ℝ Space - 1)).toNNReal
  rw [integral_withDensity_eq_integral_smul (by fun_prop),
    integral_subtype_comap measurableSet_Ioi fun a : ℝ => Real.toNNReal (a ^ (Module.finrank ℝ Space - 1)) • F (a • e.1)]
  --> ⊢ … = ∫ (x : ℝ) in Ioi 0, (x ^ (Module.finrank ℝ Space - 1)).toNNReal • F (x • ↑e) ∂volume
  simp [NNReal.smul_def, sq_nonneg]

lemma kin1_eq (φ : Space → ℝ) (y : Space) : kin1 φ y = ‖fderiv ℝ φ y‖ ^ 2 / 2 := by
  rw [kin1, ← Finset.sum_div, (EuclideanSpace.basisFun (Fin 3) ℝ).norm_dual]
  --> ⊢ (∑ i, (fderiv ℝ φ y) (EuclideanSpace.single i 1) ^ 2) / 2 = (∑ i, (fderiv ℝ φ y) ((EuclideanSpace.basisFun (Fin 3) ℝ) i) ^ 2) / 2
  simp

lemma cont_of_deriv {f f' : ℝ → ℝ} (h : ∀ r, HasDerivAt f (f' r) r) : Continuous f :=
  continuous_iff_continuousAt.2 fun r => (h r).continuousAt

/-- The energy per unit radius of `f`, whose derivative is `f'`, in the potential `W r / r`. -/
def ray (W f f' : ℝ → ℝ) (r : ℝ) : ℝ := r ^ 2 / 2 * f' r ^ 2 + r * W r * f r ^ 2

lemma ray_cont {W f f' : ℝ → ℝ} (a : Continuous W) (b : Continuous f) (c : Continuous f') : Continuous (ray W f f') := by
  unfold ray; /-> ⊢ Continuous fun r => r ^ 2 / 2 * f' r ^ 2 + r * W r * f r ^ 2 -/ fun_prop

lemma pos1_of_rays {W w : ℝ → ℝ} {R : ℝ} (hR : 0 < R) (cW : Continuous W) (hw : LocallyIntegrable fun y : Space => w ‖y‖)
    (h1 : ∀ r ∈ Ioc 0 R, 1 + W r ≤ r * w r) (h2 : ∀ r > R, 1 ≤ r * w r)
    (h : ∀ f f', (∀ r, HasDerivAt f (f' r) r) → Continuous f' → 0 ≤ ∫ r in 0..R, ray W f f' r) :
    Pos1 fun y => w ‖y‖ - ‖y‖⁻¹ := by
  refine ⟨hw.sub li_coulomb, fun φ ht => integral_nonneg_of_rays fun e he => ?_⟩
  --> φ : Space → ℝ;  ht : Test φ;  e : Space;  he : ‖e‖ = 1
  --> ⊢ 0 ≤ ∫ (r : ℝ) in Ioi 0, r ^ 2 * (kin1 φ (r • e) + (fun y => w ‖y‖ - ‖y‖⁻¹) (r • e) * φ (r • e) ^ 2)
  by_contra hn
  --> hn : ¬0 ≤ ∫ (r : ℝ) in Ioi 0, r ^ 2 * (kin1 φ (r • e) + (fun y => w ‖y‖ - ‖y‖⁻¹) (r • e) * φ (r • e) ^ 2)
  --> ⊢ False
  have hi := Integrable.of_integral_ne_zero fun e => hn e.ge
  --> hi : Integrable (fun r => r ^ 2 * (kin1 φ (r • e) + (fun y => w ‖y‖ - ‖y‖⁻¹) (r • e) * φ (r • e) ^ 2)) (volume.restrict (Ioi 0))
  refine hn ?_
  --> ⊢ 0 ≤ ∫ (r : ℝ) in Ioi 0, r ^ 2 * (kin1 φ (r • e) + (fun y => w ‖y‖ - ‖y‖⁻¹) (r • e) * φ (r • e) ^ 2)
  have c2 := ht.1.continuous_fderiv (by simp)
  --> c2 : Continuous (fderiv ℝ φ)
  have c : Continuous fun r : ℝ => fderiv ℝ φ (r • e) e := by fun_prop
  have d (r : ℝ) : HasDerivAt (fun r : ℝ => φ (r • e)) (fderiv ℝ φ (r • e) e) r :=
    ((ht.diff (r • e)).hasFDerivAt.comp_hasDerivAt r ((hasDerivAt_id r).smul_const e)).congr_deriv (by simp)
  refine (h _ _ d c).trans ?_
  --> ⊢ ∫ (r : ℝ) in 0..R, ray W (fun r => φ (r • e)) (fun r => (fderiv ℝ φ (r • e)) e) r ≤ …
  rw [intervalIntegral.integral_of_le hR.le, ← inter_eq_right.2 Ioc_subset_Ioi_self, ← setIntegral_indicator measurableSet_Ioc]
  --> ⊢ ∫ (x : ℝ) in Ioi 0, (Ioc 0 R).indicator (ray W (fun r => φ (r • e)) fun r => (fderiv ℝ φ (r • e)) e) x ∂volume ≤ …
  refine setIntegral_mono_on ((ray_cont cW (cont_of_deriv d) c).integrableOn_Ioc.integrable_indicator
    measurableSet_Ioc).integrableOn hi measurableSet_Ioi fun r (hr : 0 < r) => ?_
  --> r : ℝ;  hr : 0 < r  ⊢ (Ioc 0 R).indicator … r ≤ …
  have k : fderiv ℝ φ (r • e) e ^ 2 ≤ ‖fderiv ℝ φ (r • e)‖ ^ 2 := by
    rw [sq_le_sq]; /-> ⊢ |(fderiv ℝ φ (r • e)) e| ≤ |‖fderiv ℝ φ (r • e)‖| -/ simpa [he] using (fderiv ℝ φ (r • e)).le_opNorm e
  have e1 : r * r⁻¹ = 1 := mul_inv_cancel₀ hr.ne'
  simp only [norm_smul, he, mul_one, Real.norm_of_nonneg hr.le, kin1_eq]
  --> ⊢ … ≤ r ^ 2 * (‖fderiv ℝ φ (r • e)‖ ^ 2 / 2 + (w r - r⁻¹) * φ (r • e) ^ 2)
  by_cases h : r ≤ R
  --> h : r ≤ R
  · rw [indicator_of_mem (show r ∈ Ioc 0 R from ⟨hr, h⟩), ray]
    --> ⊢ r ^ 2 / 2 * (fderiv ℝ φ (r • e)) e ^ 2 + r * W r * φ (r • e) ^ 2 ≤ …
    linear_combination r ^ 2 / 2 * k + (r * φ (r • e) ^ 2) * h1 r ⟨hr, h⟩ + r * φ (r • e) ^ 2 * e1
  --> h : ¬r ≤ R
  · rw [indicator_of_notMem fun e => h e.2]
    --> ⊢ 0 ≤ r ^ 2 * (‖fderiv ℝ φ (r • e)‖ ^ 2 / 2 + (w r - r⁻¹) * φ (r • e) ^ 2)
    linear_combination (r * φ (r • e) ^ 2) * h2 r (not_le.1 h) + r * φ (r • e) ^ 2 * e1 +
      r ^ 2 / 2 * sq_nonneg ‖fderiv ℝ φ (r • e)‖

lemma sub_le_integral {g g' φ : ℝ → ℝ} {a b : ℝ} (ab : a ≤ b) (c : Continuous φ) (d : ∀ r ∈ Icc a b, HasDerivAt g (g' r) r)
    (h : ∀ r ∈ Icc a b, g' r ≤ φ r) : g b - g a ≤ ∫ r in a..b, φ r :=
  intervalIntegral.sub_le_integral_of_hasDeriv_right_of_le ab (HasDerivAt.continuousOn d)
    (fun r hr => (d r (Ioo_subset_Icc_self hr)).hasDerivWithinAt) c.integrableOn_Icc fun r hr => h r (Ioo_subset_Icc_self hr)

/-- Barta's inequality, where `p r / r` is the logarithmic derivative of a positive supersolution. -/
lemma barta {W f f' p p' : ℝ → ℝ} (cW : Continuous W) (d : ∀ r, HasDerivAt f (f' r) r) (cf : Continuous f') (c a b : ℝ)
    (ab : a ≤ b) (dp : ∀ r ∈ Icc a b, HasDerivAt p (p' r) r) (h : ∀ r ∈ Icc a b, (p r + r * p' r + p r ^ 2) / 2 ≤ r * W r - c) :
    b * p b * f b ^ 2 / 2 - a * p a * f a ^ 2 / 2 ≤ ∫ r in a..b, (ray W f f' r - c * f r ^ 2) := by
  have := cont_of_deriv d
  --> this : Continuous f
  refine sub_le_integral (g := fun r => r * p r * f r ^ 2 / 2) ab (by unfold ray; /-> ⊢ Continuous fun r => r ^ 2 / 2 * f' r ^ 2 + r * W r * f r ^ 2 - c * f r ^ 2 -/ fun_prop)
    (fun r hr => (((hasDerivAt_id' r).fun_mul (dp r hr)).fun_mul ((d r).fun_pow 2)).div_const 2) fun r hr => ?_
  --> r : ℝ;  hr : r ∈ Icc a b
  --> ⊢ ((1 * p r + r * p' r) * f r ^ 2 + r * p r * (↑2 * f r ^ (2 - 1) * f' r)) / 2 ≤ ray W f f' r - c * f r ^ 2
  rw [ray]; push_cast
  --> ⊢ ((1 * p r + r * p' r) * f r ^ 2 + r * p r * (2 * f r ^ 1 * f' r)) / 2 ≤ r ^ 2 / 2 * f' r ^ 2 + r * W r * f r ^ 2 - c * f r ^ 2
  linear_combination f r ^ 2 * h r hr + 1 / 2 * sq_nonneg (r * f' r - p r * f r)

end Bos
end

/-! ## Newton's theorem

A radial charge `m` has `r * m r` per unit radius. -/

noncomputable section
namespace Bos
open MeasureTheory Set Real
open scoped ENNReal

def Pot (m : ℝ → ℝ) (a : ℝ) : ℝ := ∫ r in Ioi 0, r / max r a * m r
def Mass (m : ℝ → ℝ) : ℝ := ∫ r in Ioi 0, r * m r
def DD (m m' : ℝ → ℝ) : ℝ := ∫ r in Ioi 0, r * m r * Pot m' r
def sig (m : ℝ → ℝ) (y : Space) : ℝ := m ‖y‖ / (4 * π * ‖y‖)

structure Dens (m : ℝ → ℝ) : Prop where
  meas : Measurable m
  bdd : ∃ C, ∀ r, |m r| ≤ C
  supp : ∃ C, ∀ r > C, m r = 0

lemma lintegral_plane (H : ℝ → ℝ≥0∞) (hH : Measurable H) (z : ℝ) :
    ∫⁻ p : ℝ × ℝ, H √(z ^ 2 + (p.1 ^ 2 + p.2 ^ 2)) = ∫⁻ r in Ioi |z|, .ofReal (2 * π * r) * H r := by
  have im : (fun s => √(z ^ 2 + s ^ 2)) '' Ioi 0 = Ioi |z| := by
    ext r
    --> r : ℝ  ⊢ r ∈ (fun s => √(z ^ 2 + s ^ 2)) '' Ioi 0 ↔ r ∈ Ioi |z|
    constructor
    --> ⊢ r ∈ (fun s => √(z ^ 2 + s ^ 2)) '' Ioi 0 → r ∈ Ioi |z|
    · rintro ⟨s, hs : 0 < s, rfl⟩
      --> s : ℝ;  hs : 0 < s  ⊢ (fun s => √(z ^ 2 + s ^ 2)) s ∈ Ioi |z|
      exact lt_sqrt_of_sq_lt (by rw [sq_abs]; /-> ⊢ z ^ 2 < z ^ 2 + s ^ 2 -/ nlinarith)
    --> ⊢ r ∈ Ioi |z| → r ∈ (fun s => √(z ^ 2 + s ^ 2)) '' Ioi 0
    · intro (h : |z| < r)
      --> h : |z| < r
      have : 0 < r ^ 2 - z ^ 2 := by nlinarith [sq_abs z, abs_nonneg z]
      exact ⟨√(r ^ 2 - z ^ 2), sqrt_pos.2 this, by simp [sq_sqrt this.le, sqrt_sq ((abs_nonneg z).trans h.le)]⟩
  rw [← im, lintegral_image_eq_lintegral_abs_deriv_mul (f' := fun s => s / √(z ^ 2 + s ^ 2)) measurableSet_Ioi]
  --> ⊢ … = ∫⁻ (x : ℝ) in Ioi 0, ENNReal.ofReal |x / √(z ^ 2 + x ^ 2)| * (ENNReal.ofReal (2 * π * √(z ^ 2 + x ^ 2)) * H √(z ^ 2 + x ^ 2))
  · rw [← lintegral_comp_polarCoord_symm]
    --> ⊢ ∫⁻ (p : ℝ × ℝ) in polarCoord.target, ENNReal.ofReal p.1 • H √(z ^ 2 + ((↑polarCoord.symm p).1 ^ 2 + (↑polarCoord.symm p).2 ^ 2)) = …
    simp only [polarCoord_symm_apply, mul_pow, ← mul_add, cos_sq_add_sin_sq, mul_one, polarCoord_target, smul_eq_mul]
    --> ⊢ ∫⁻ (p : ℝ × ℝ) in Ioi 0 ×ˢ Ioo (-π) π, ENNReal.ofReal p.1 * H √(z ^ 2 + p.1 ^ 2) = …
    rw [Measure.volume_eq_prod, ← Measure.prod_restrict, lintegral_prod _ (by fun_prop)]
    --> ⊢ ∫⁻ (x : ℝ) in Ioi 0, ∫⁻ (y : ℝ) in Ioo (-π) π, ENNReal.ofReal (x, y).1 * H √(z ^ 2 + (x, y).1 ^ 2) = …
    refine setLIntegral_congr_fun measurableSet_Ioi fun s (hs : 0 < s) => ?_
    --> s : ℝ;  hs : 0 < s
    --> ⊢ ∫⁻ (y : ℝ) in Ioo (-π) π, ENNReal.ofReal (s, y).1 * H √(z ^ 2 + (s, y).1 ^ 2) = ENNReal.ofReal |s / √(z ^ 2 + s ^ 2)| * (ENNReal.ofReal (2 * π * √(z ^ 2 + s ^ 2)) * H √(z ^ 2 + s ^ 2))
    simp only [setLIntegral_const, volume_Ioo]
    --> ⊢ ENNReal.ofReal s * H √(z ^ 2 + s ^ 2) * ENNReal.ofReal (π - -π) = …
    rw [mul_right_comm, ← mul_assoc, ← ENNReal.ofReal_mul hs.le, ← ENNReal.ofReal_mul (abs_nonneg _),
      abs_of_pos (by positivity)]
    --> ⊢ ENNReal.ofReal (s * (π - -π)) * H √(z ^ 2 + s ^ 2) = ENNReal.ofReal (s / √(z ^ 2 + s ^ 2) * (2 * π * √(z ^ 2 + s ^ 2))) * H √(z ^ 2 + s ^ 2)
    congr 2
    --> ⊢ s * (π - -π) = s / √(z ^ 2 + s ^ 2) * (2 * π * √(z ^ 2 + s ^ 2))
    field_simp; /-> ⊢ 1 - -1 = 2 -/ ring
  --> ⊢ ∀ x ∈ Ioi 0, HasDerivWithinAt (fun s => √(z ^ 2 + s ^ 2)) (x / √(z ^ 2 + x ^ 2)) (Ioi 0) x
  · intro s (hs : 0 < s)
    --> s : ℝ;  hs : 0 < s  ⊢ HasDerivWithinAt (fun s => √(z ^ 2 + s ^ 2)) (s / √(z ^ 2 + s ^ 2)) (Ioi 0) s
    refine ((((hasDerivAt_pow 2 s).const_add (z ^ 2)).sqrt (by positivity)).congr_deriv ?_).hasDerivWithinAt
    --> ⊢ ↑2 * s ^ (2 - 1) / (2 * √(z ^ 2 + s ^ 2)) = s / √(z ^ 2 + s ^ 2)
    simp; /-> ⊢ 2 * s / (2 * √(z ^ 2 + s ^ 2)) = s / √(z ^ 2 + s ^ 2) -/ field_simp
  --> ⊢ InjOn (fun s => √(z ^ 2 + s ^ 2)) (Ioi 0)
  · refine StrictMonoOn.injOn fun a (ha : 0 < a) b _ h => ?_
    --> a : ℝ;  ha : 0 < a;  b : ℝ;  x✝ : b ∈ Ioi 0;  h : a < b  ⊢ √(z ^ 2 + a ^ 2) < √(z ^ 2 + b ^ 2)
    gcongr

lemma lintegral_cyl (H : ℝ → ℝ → ℝ≥0∞) (hH : Measurable ↿H) :
    ∫⁻ y : Space, H (y 0) ‖y‖ = ∫⁻ r in Ioi 0, ∫⁻ z in Ioo (-r) r, .ofReal (2 * π * r) * H z r := by
  have m1 := ((MeasurePreserving.id (volume : Measure ℝ)).prod (volume_preserving_finTwoArrow ℝ)).comp
    ((volume_preserving_piFinSuccAbove (fun _ : Fin 3 => ℝ) 0).comp (PiLp.volume_preserving_ofLp (Fin 3)))
  --> m1 : MeasurePreserving (Prod.map id ⇑MeasurableEquiv.finTwoArrow ∘ ⇑(MeasurableEquiv.piFinSuccAbove (fun x => ℝ) 0) ∘ WithLp.ofLp) volume (volume.prod volume)
  have mm : Measurable fun p : ℝ × ℝ => if |p.1| < p.2 then ENNReal.ofReal (2 * π * p.2) * H p.1 p.2 else 0 :=
    Measurable.ite (measurableSet_lt (by fun_prop) (by fun_prop)) (by fun_prop) (by fun_prop)
  calc _ = ∫⁻ p : ℝ × ℝ × ℝ, H p.1 √(p.1 ^ 2 + (p.2.1 ^ 2 + p.2.2 ^ 2)) ∂(volume.prod volume) := by
        rw [← m1.lintegral_comp (by fun_prop)]
        refine lintegral_congr fun y => ?_
        --> y : Space  ⊢ (long)
        simp only [EuclideanSpace.norm_eq y, Fin.sum_univ_three, norm_eq_abs, sq_abs, add_assoc]
        rfl
    _ = ∫⁻ z, ∫⁻ r, if |z| < r then .ofReal (2 * π * r) * H z r else 0 := by
        rw [lintegral_prod _ (by fun_prop)]
        --> ⊢ ∫⁻ (x : ℝ) (y : ℝ × ℝ), H (x, y).1 √((x, y).1 ^ 2 + ((x, y).2.1 ^ 2 + (x, y).2.2 ^ 2)) = …
        refine lintegral_congr fun z => (lintegral_plane (H z) (by fun_prop) z).trans ?_
        --> z : ℝ  ⊢ ∫⁻ (r : ℝ) in Ioi |z|, ENNReal.ofReal (2 * π * r) * H z r = ∫⁻ (r : ℝ), …
        rw [← lintegral_indicator measurableSet_Ioi]
        --> ⊢ ∫⁻ (a : ℝ), (Ioi |z|).indicator (fun r => ENNReal.ofReal (2 * π * r) * H z r) a = …
        simp only [indicator_apply, mem_Ioi]
    _ = _ := by
        rw [lintegral_lintegral_swap mm.aemeasurable, ← lintegral_indicator measurableSet_Ioi]
        --> ⊢ (∫⁻ (y : ℝ) (x : ℝ), if |x| < y then ENNReal.ofReal (2 * π * y) * H x y else 0) = ∫⁻ (a : ℝ), (Ioi 0).indicator (fun r => …) a
        refine lintegral_congr fun r => ?_
        --> r : ℝ
        --> ⊢ (∫⁻ (x : ℝ), if |x| < r then ENNReal.ofReal (2 * π * r) * H x r else 0) = (Ioi 0).indicator … r
        simp only [indicator_apply, mem_Ioi, ← lintegral_indicator measurableSet_Ioo, mem_Ioo, ← abs_lt]
        --> ⊢ … = if 0 < r then ∫⁻ (a : ℝ), if |a| < r then ENNReal.ofReal (2 * π * r) * H a r else 0 else 0
        split_ifs with h
        --> h : 0 < r
        --> ⊢ (∫⁻ (x : ℝ), if |x| < r then ENNReal.ofReal (2 * π * r) * H x r else 0) = ∫⁻ (a : ℝ), if |a| < r then ENNReal.ofReal (2 * π * r) * H a r else 0
        · rfl
        --> h : ¬0 < r  ⊢ (∫⁻ (x : ℝ), if |x| < r then ENNReal.ofReal (2 * π * r) * H x r else 0) = 0
        · simp [fun z : ℝ => ((not_lt.1 h).trans (abs_nonneg z)).not_gt]

lemma shell_average {a r : ℝ} (ha : 0 < a) (hr : 0 < r) :
    ∫⁻ z in Ioo (-r) r, .ofReal ((√(r ^ 2 + a ^ 2 - 2 * a * z))⁻¹ / 2) = .ofReal (r / max r a) := by
  have d : ∀ z ∈ Ioo (-r) r, HasDerivAt (fun z => -√(r ^ 2 + a ^ 2 - 2 * a * z) / (2 * a))
      ((√(r ^ 2 + a ^ 2 - 2 * a * z))⁻¹ / 2) z := fun z hz => by
    --> z : ℝ;  hz : z ∈ Ioo (-r) r
    --> ⊢ HasDerivAt (fun z => -√(r ^ 2 + a ^ 2 - 2 * a * z) / (2 * a)) ((√(r ^ 2 + a ^ 2 - 2 * a * z))⁻¹ / 2) z
    have : 0 < r ^ 2 + a ^ 2 - 2 * a * z := by nlinarith [hz.2, sq_nonneg (r - a)]
    refine (((((hasDerivAt_id' z).const_mul (2 * a)).const_sub _).sqrt this.ne').fun_neg.div_const _).congr_deriv ?_
    --> ⊢ -(-(2 * a * 1) / (2 * √(r ^ 2 + a ^ 2 - 2 * a * z))) / (2 * a) = (√(r ^ 2 + a ^ 2 - 2 * a * z))⁻¹ / 2
    field_simp
  have c : ContinuousOn (fun z => -√(r ^ 2 + a ^ 2 - 2 * a * z) / (2 * a)) (Icc (-r) r) := by fun_prop
  have i := intervalIntegral.integrableOn_deriv_of_nonneg c d fun z _ => by positivity
  --> i : IntegrableOn (fun x => (√(r ^ 2 + a ^ 2 - 2 * a * x))⁻¹ / 2) (Ioc (-r) r) volume
  have le : -r ≤ r := by linarith
  rw [← ofReal_integral_eq_lintegral_ofReal (i.mono_set Ioo_subset_Ioc_self) (.of_forall fun z => by positivity),
    ← integral_Ioc_eq_integral_Ioo, ← intervalIntegral.integral_of_le le,
    intervalIntegral.integral_eq_sub_of_hasDerivAt_of_le le c d ((intervalIntegrable_iff_integrableOn_Ioc_of_le le).2 i)]
  --> ⊢ ENNReal.ofReal (-√(r ^ 2 + a ^ 2 - 2 * a * r) / (2 * a) - -√(r ^ 2 + a ^ 2 - 2 * a * -r) / (2 * a)) = ENNReal.ofReal (r / max r a)
  congr 1
  --> ⊢ -√(r ^ 2 + a ^ 2 - 2 * a * r) / (2 * a) - -√(r ^ 2 + a ^ 2 - 2 * a * -r) / (2 * a) = r / max r a
  rw [show r ^ 2 + a ^ 2 - 2 * a * r = (r - a) ^ 2 by ring, show r ^ 2 + a ^ 2 - 2 * a * -r = (r + a) ^ 2 by ring,
    sqrt_sq_eq_abs, sqrt_sq (by positivity)]
  --> ⊢ -|r - a| / (2 * a) - -(r + a) / (2 * a) = r / max r a
  rcases le_total r a with h | h
  --> h : r ≤ a
  · rw [max_eq_right h, abs_of_nonpos (by linarith)]; field_simp; /-> ⊢ r - a - -(r + a) = r * 2 -/ ring
  --> h : a ≤ r
  · rw [max_eq_left h, abs_of_nonneg (by linarith)]; field_simp; /-> ⊢ -(r - a) - -(r + a) = a * 2 -/ ring

lemma newton_lintegral {x : Space} (hx : x ≠ 0) (g : ℝ → ℝ≥0∞) (hg : Measurable g) :
    ∫⁻ y : Space, .ofReal (‖y - x‖⁻¹ / (4 * π * ‖y‖)) * g ‖y‖ = ∫⁻ r in Ioi 0, .ofReal (r / max r ‖x‖) * g r := by
  obtain ⟨L, hL⟩ : ∃ L : Space ≃ₗᵢ[ℝ] Space, L (EuclideanSpace.single 0 ‖x‖) = x :=
    ⟨_, Submodule.reflection_sub (by simp)⟩
  have e (y : Space) : ‖L y - x‖ = √(‖y‖ ^ 2 + ‖x‖ ^ 2 - 2 * ‖x‖ * y 0) := by
    conv_lhs => rw [← hL, ← map_sub, L.norm_map, ← sqrt_sq (norm_nonneg _), norm_sub_sq_real]
    --> ⊢ √(‖y‖ ^ 2 - 2 * inner ℝ y (EuclideanSpace.single 0 ‖x‖) + ‖EuclideanSpace.single 0 ‖x‖‖ ^ 2) = …
    congr 1
    --> ⊢ … + ‖EuclideanSpace.single 0 ‖x‖‖ ^ 2 = ‖y‖ ^ 2 + ‖x‖ ^ 2 - 2 * ‖x‖ * y.ofLp 0
    simp [EuclideanSpace.inner_single_right]; /-> ⊢ ‖y‖ ^ 2 - 2 * (‖x‖ * y.ofLp 0) + ‖x‖ ^ 2 = ‖y‖ ^ 2 + ‖x‖ ^ 2 - 2 * ‖x‖ * y.ofLp 0 -/ ring
  rw [← L.measurePreserving.lintegral_comp (by fun_prop)]
  --> ⊢ ∫⁻ (a : Space), ENNReal.ofReal (‖L a - x‖⁻¹ / (4 * π * ‖L a‖)) * g ‖L a‖ ∂volume = …
  simp only [e, L.norm_map]
  --> ⊢ ∫⁻ (a : Space), ENNReal.ofReal ((√(‖a‖ ^ 2 + ‖x‖ ^ 2 - 2 * ‖x‖ * a.ofLp 0))⁻¹ / (4 * π * ‖a‖)) * g ‖a‖ ∂volume = …
  rw [lintegral_cyl (fun z r => ENNReal.ofReal ((√(r ^ 2 + ‖x‖ ^ 2 - 2 * ‖x‖ * z))⁻¹ / (4 * π * r)) * g r) (by fun_prop)]
  --> ⊢ ∫⁻ (r : ℝ) in Ioi 0, ∫⁻ (z : ℝ) in Ioo (-r) r, ENNReal.ofReal (2 * π * r) * (ENNReal.ofReal ((√(r ^ 2 + ‖x‖ ^ 2 - 2 * ‖x‖ * z))⁻¹ / (4 * π * r)) * g r) = …
  refine setLIntegral_congr_fun measurableSet_Ioi fun r (hr : 0 < r) => ?_
  --> r : ℝ;  hr : 0 < r
  --> ⊢ ∫⁻ (z : ℝ) in Ioo (-r) r, ENNReal.ofReal (2 * π * r) * (ENNReal.ofReal ((√(r ^ 2 + ‖x‖ ^ 2 - 2 * ‖x‖ * z))⁻¹ / (4 * π * r)) * g r) = ENNReal.ofReal (r / max r ‖x‖) * g r
  rw [← shell_average (norm_pos_iff.2 hx) hr, ← lintegral_mul_const _ (by fun_prop)]
  --> ⊢ … = ∫⁻ (a : ℝ) in Ioo (-r) r, ENNReal.ofReal ((√(r ^ 2 + ‖x‖ ^ 2 - 2 * ‖x‖ * a))⁻¹ / 2) * g r
  refine lintegral_congr fun z => ?_
  --> z : ℝ  ⊢ … = ENNReal.ofReal ((√(r ^ 2 + ‖x‖ ^ 2 - 2 * ‖x‖ * z))⁻¹ / 2) * g r
  rw [← mul_assoc, ← ENNReal.ofReal_mul (by positivity)]
  --> ⊢ ENNReal.ofReal (2 * π * r * …) * g r = …
  congr 2
  --> ⊢ 2 * π * r * ((√(r ^ 2 + ‖x‖ ^ 2 - 2 * ‖x‖ * z))⁻¹ / (4 * π * r)) = (√(r ^ 2 + ‖x‖ ^ 2 - 2 * ‖x‖ * z))⁻¹ / 2
  field_simp; /-> ⊢ 2 ^ 2 / √(r ^ 2 + ‖x‖ ^ 2 - 2 * ‖x‖ * z) = 4 / √(r ^ 2 + ‖x‖ ^ 2 - 2 * ‖x‖ * z) -/ ring

lemma kernel_mem {r : ℝ} (hr : 0 < r) (a : ℝ) : 0 ≤ r / max r a ∧ r / max r a ≤ 1 :=
  ⟨by positivity, div_le_one_of_le₀ (le_max_left _ _) (by positivity)⟩

lemma kernel_abs {r : ℝ} (hr : 0 < r) (a : ℝ) : |r / max r a| ≤ 1 := by
  rw [abs_of_nonneg (kernel_mem hr a).1]; /-> ⊢ r / max r a ≤ 1 -/ exact (kernel_mem hr a).2

variable {m m' : ℝ → ℝ}

lemma Dens.abs (h : Dens m) : Dens fun r => |m r| :=
  ⟨h.meas.abs, by simpa using h.bdd, by simpa using h.supp⟩

lemma Dens.int_mul (h : Dens m) {f : ℝ → ℝ} (hf : Continuous f) : IntegrableOn (fun r => f r * m r) (Ioi 0) := by
  obtain ⟨hm, ⟨C, hC⟩, ⟨R, hR⟩⟩ := h
  --> hm : Measurable m;  C : ℝ;  hC : ∀ (r : ℝ), |m r| ≤ C;  R : ℝ;  hR : ∀ r > R, m r = 0
  have : IntegrableOn m (Icc 0 R) := Measure.integrableOn_of_bounded (by simp) hm.aestronglyMeasurable (.of_forall hC)
  refine (this.continuousOn_mul hf.continuousOn isCompact_Icc).of_forall_sdiff_eq_zero measurableSet_Ioi fun r hr => ?_
  --> r : ℝ;  hr : r ∈ Ioi 0 \ Icc 0 R  ⊢ f r * m r = 0
  rw [hR r (not_le.1 fun h => hr.2 ⟨le_of_lt hr.1, h⟩), mul_zero]

lemma Dens.int (h : Dens m) : IntegrableOn m (Ioi 0) := by simpa using h.int_mul (continuous_const (y := 1))

lemma Dens.int_kernel (h : Dens m) (a : ℝ) : IntegrableOn (fun r => r / max r a * m r) (Ioi 0) :=
  h.int.bdd_mul (Measurable.aestronglyMeasurable (by fun_prop))
    (ae_restrict_of_forall_mem measurableSet_Ioi fun _ hr => kernel_abs hr a)

lemma Dens.pot_le (h : Dens m) (a : ℝ) : |Pot m a| ≤ ∫ r in Ioi 0, |m r| := by
  refine norm_integral_le_of_norm_le h.abs.int (f := fun r => r / max r a * m r)
    (ae_restrict_of_forall_mem measurableSet_Ioi fun r hr => ?_)
  --> r : ℝ;  hr : r ∈ Ioi 0  ⊢ ‖r / max r a * m r‖ ≤ |m r|
  rw [norm_mul]; /-> ⊢ ‖r / max r a‖ * ‖m r‖ ≤ |m r| -/ exact mul_le_of_le_one_left (abs_nonneg _) (kernel_abs hr a)

lemma Dens.pot_meas (h : Dens m) : Measurable (Pot m) := by
  have := h.meas
  --> this : Measurable m
  exact (StronglyMeasurable.integral_prod_right (f := fun a r => r / max r a * m r)
    (Measurable.stronglyMeasurable (by fun_prop))).measurable

lemma Dens.newton (h : Dens m) {x : Space} (hx : x ≠ 0) :
    Integrable (fun y => ‖y - x‖⁻¹ * sig m y) ∧ ∫ y, ‖y - x‖⁻¹ * sig m y = Pot m ‖x‖ := by
  have e : (volume.withDensity fun y : Space => .ofReal (‖y - x‖⁻¹ / (4 * π * ‖y‖))).map norm =
      (volume.restrict (Ioi 0)).withDensity fun r => .ofReal (r / max r ‖x‖) := by
    refine Measure.ext_of_lintegral _ fun g hg => ?_
    --> g : ℝ → ℝ≥0∞;  hg : Measurable g  ⊢ ∫⁻ (a : ℝ), g a ∂… = ∫⁻ (a : ℝ), g a ∂…
    rw [lintegral_map hg measurable_norm, lintegral_withDensity_eq_lintegral_mul _ (by fun_prop) (by fun_prop),
      lintegral_withDensity_eq_lintegral_mul _ (by fun_prop) hg]
    --> ⊢ ∫⁻ (a : Space), ((fun y => …) * fun a => g ‖a‖) a = ∫⁻ (a : ℝ) in Ioi 0, ((fun r => ENNReal.ofReal (r / max r ‖x‖)) * g) a ∂volume
    exact newton_lintegral hx g hg
  have e1 (y : Space) : (ENNReal.ofReal (‖y - x‖⁻¹ / (4 * π * ‖y‖))).toReal • m ‖y‖ = ‖y - x‖⁻¹ * sig m y := by
    rw [ENNReal.toReal_ofReal (by positivity), sig, smul_eq_mul]; /-> ⊢ ‖y - x‖⁻¹ / (4 * π * ‖y‖) * m ‖y‖ = ‖y - x‖⁻¹ * (m ‖y‖ / (4 * π * ‖y‖)) -/ ring
  have e2 : (fun r => (ENNReal.ofReal (r / max r ‖x‖)).toReal • m r) =ᵐ[volume.restrict (Ioi 0)]
      fun r => r / max r ‖x‖ * m r :=
    ae_restrict_of_forall_mem measurableSet_Ioi fun r hr => by simp [(kernel_mem hr ‖x‖).1]
  constructor
  --> ⊢ Integrable (fun y => ‖y - x‖⁻¹ * sig m y) volume
  · have := (integrable_withDensity_iff_integrable_smul' (by fun_prop) (by simp)).2 (Integrable.congr (h.int_kernel _) e2.symm)
    --> this : Integrable m ((volume.restrict (Ioi 0)).withDensity fun x_1 => ENNReal.ofReal (x_1 / max x_1 ‖x‖))
    rw [← e, integrable_map_measure h.meas.aestronglyMeasurable measurable_norm.aemeasurable,
      integrable_withDensity_iff_integrable_smul' (by fun_prop) (by simp)] at this
    --> this : Integrable (fun x_1 => (ENNReal.ofReal (‖x_1 - x‖⁻¹ / (4 * π * ‖x_1‖))).toReal • (m ∘ Norm.norm) x_1) volume
    simpa only [Function.comp_apply, e1] using this
  --> ⊢ ∫ (y : Space), ‖y - x‖⁻¹ * sig m y = Pot m ‖x‖
  · have := congrArg (fun μ => ∫ r, m r ∂μ) e
    --> this : ∫ (r : ℝ), m r ∂Measure.map Norm.norm (volume.withDensity fun y => ENNReal.ofReal (‖y - x‖⁻¹ / (4 * π * ‖y‖))) = ∫ (r : ℝ), m r ∂(volume.restrict (Ioi 0)).withDensity fun r => ENNReal.ofReal (r / max r ‖x‖)
    rw [integral_map measurable_norm.aemeasurable h.meas.aestronglyMeasurable,
      integral_withDensity_eq_integral_toReal_smul (by fun_prop) (by simp),
      integral_withDensity_eq_integral_toReal_smul (by fun_prop) (by simp), integral_congr_ae e2] at this
    --> this : ∫ (x_1 : Space), (ENNReal.ofReal (‖x_1 - x‖⁻¹ / (4 * π * ‖x_1‖))).toReal • m ‖x_1‖ = ∫ (a : ℝ) in Ioi 0, a / max a ‖x‖ * m a
    simpa only [e1, Pot] using this

lemma Dens.int_sig (h : Dens m) : Integrable (sig m) := by
  refine (integrable_fun_norm_addHaar volume (f := fun r => m r / (4 * π * r))).2 ?_
  --> ⊢ IntegrableOn (fun y => y ^ (Module.finrank ℝ Space - 1) • (m y / (4 * π * y))) (Ioi 0) volume
  refine (h.int_mul (f := fun r => r / (4 * π)) (by fun_prop)).congr_fun (fun r (hr : 0 < r) => ?_) measurableSet_Ioi
  --> r : ℝ;  hr : 0 < r
  --> ⊢ (fun r => r / (4 * π) * m r) r = r ^ (Module.finrank ℝ Space - 1) • (m r / (4 * π * r))
  simp; /-> ⊢ r / (4 * π) * m r = r ^ 2 * (m r / (4 * π * r)) -/ field_simp

lemma Dens.newton2 (h : Dens m) : ∫ x, sig m x * ∫ y, ‖y - x‖⁻¹ * sig m y = DD m m := by
  rw [integral_congr_ae (g := fun x : Space => (fun r => m r / (4 * π * r) * Pot m r) ‖x‖)]
  --> ⊢ ∫ (a : Space), (fun r => m r / (4 * π * r) * Pot m r) ‖a‖ = DD m m
  · rw [integral_fun_norm_addHaar volume fun r => m r / (4 * π * r) * Pot m r]
    --> ⊢ Module.finrank ℝ Space • volume.real (Metric.ball 0 1) • ∫ (y : ℝ) in Ioi 0, y ^ (Module.finrank ℝ Space - 1) • (m y / (4 * π * y) * Pot m y) = DD m m
    simp [Measure.real, ENNReal.toReal_ofReal (by positivity : 0 ≤ π * 4 / 3), ← integral_const_mul]
    --> ⊢ ∫ (a : ℝ) in Ioi 0, 3 * (π * 4 / 3 * (a ^ 2 * (m a / (4 * π * a) * Pot m a))) = DD m m
    refine setIntegral_congr_fun measurableSet_Ioi fun r (hr : 0 < r) => ?_
    --> r : ℝ;  hr : 0 < r  ⊢ 3 * (π * 4 / 3 * (r ^ 2 * (m r / (4 * π * r) * Pot m r))) = r * m r * Pot m r
    field_simp
  --> ⊢ (fun x => …) =ᵐ[volume] fun x => (fun r => m r / (4 * π * r) * Pot m r) ‖x‖
  · filter_upwards [Measure.ae_ne volume 0] with x hx
    --> x : Space;  hx : x ≠ 0
    --> ⊢ sig m x * ∫ (y : Space), ‖y - x‖⁻¹ * sig m y = m ‖x‖ / (4 * π * ‖x‖) * Pot m ‖x‖
    rw [(h.newton hx).2, sig]

/-! ## The Coulomb kernel is positive, because it is a mixture of Gaussians -/

def gs (b : ℝ) (y : Space) : ℝ := exp (-b * ‖y‖ ^ 2)

lemma gs_pos (b : ℝ) (y : Space) : 0 < gs b y := exp_pos _
lemma gs_norm {b : ℝ} (hb : 0 < b) (y : Space) : ‖gs b y‖ ≤ 1 := by
  rw [norm_of_nonneg (gs_pos b y).le, gs, exp_le_one_iff]; /-> ⊢ -b * ‖y‖ ^ 2 ≤ 0 -/ nlinarith [sq_nonneg ‖y‖]
lemma gs_int_pos {b : ℝ} (hb : 0 < b) : 0 < ∫ y, gs b y := by
  unfold gs; rw [GaussianFourier.integral_rexp_neg_mul_sq_norm hb]; /-> ⊢ 0 < (π / b) ^ (↑(Module.finrank ℝ Space) / 2) -/ positivity
lemma gs_int {b : ℝ} (hb : 0 < b) : Integrable (gs b) := .of_integral_ne_zero (gs_int_pos hb).ne'
@[fun_prop] lemma gs_meas : Measurable ↿gs := by unfold gs; /-> ⊢ Measurable ↿fun b y => rexp (-b * ‖y‖ ^ 2) -/ fun_prop

def smear (σ : Space → ℝ) (b : ℝ) (x : Space) : ℝ := ∫ y, σ y * gs b (x - y)

lemma gauss_pos {σ : Space → ℝ} (hσ : Integrable σ) {b : ℝ} (hb : 0 < b) {N : ℕ} (x : Cfg N) (l : ℝ) :
    0 ≤ l ^ 2 * ∑ i, ∑ j, gs b (x i - x j) - 2 * l * ∑ i, smear σ b (x i) + ∫ y, σ y * smear σ b y := by
  have hb2 : 0 < 2 * b := by positivity
  obtain ⟨c, hc, conv⟩ : ∃ c > 0, ∀ x y, ∫ z, gs (2 * b) (z - x) * gs (2 * b) (z - y) = c * gs b (x - y) := by
    refine ⟨_, gs_int_pos (b := 4 * b) (by positivity), fun x y => ?_⟩
    --> x y : Space
    --> ⊢ ∫ (z : Space), gs (2 * b) (z - x) * gs (2 * b) (z - y) = (∫ (y : Space), gs (4 * b) y) * gs b (x - y)
    rw [← integral_sub_right_eq_self (gs (4 * b)) ((1 / 2 : ℝ) • (x + y)), ← integral_mul_const]
    --> ⊢ … = ∫ (a : Space), gs (4 * b) (a - (1 / 2) • (x + y)) * gs b (x - y) ∂volume
    congr 1; ext z
    --> z : Space
    --> ⊢ gs (2 * b) (z - x) * gs (2 * b) (z - y) = gs (4 * b) (z - (1 / 2) • (x + y)) * gs b (x - y)
    simp only [gs, ← exp_add, EuclideanSpace.real_norm_sq_eq, Fin.sum_univ_three]
    --> ⊢ rexp (-(2 * b) * ((z - x).ofLp 0 ^ 2 + (z - x).ofLp 1 ^ 2 + (z - x).ofLp 2 ^ 2) + -(2 * b) * ((z - y).ofLp 0 ^ 2 + (z - y).ofLp 1 ^ 2 + (z - y).ofLp 2 ^ 2)) = rexp (-(4 * b) * ((z - (1 / 2) • (x + y)).ofLp 0 ^ 2 + (z - (1 / 2) • (x + y)).ofLp 1 ^ 2 + (z - (1 / 2) • (x + y)).ofLp 2 ^ 2) + -b * ((x - y).ofLp 0 ^ 2 + (x - y).ofLp 1 ^ 2 + (x - y).ofLp 2 ^ 2))
    congr 1; simp; ring
  have ip : Integrable (fun p : Space × Space => σ p.2 * gs (2 * b) (p.1 - p.2)) (volume.prod volume) :=
    hσ.convolution_integrand (ContinuousLinearMap.mul ℝ ℝ) (gs_int hb2)
  set A := smear σ (2 * b) with hA
  have iA : Integrable A := ip.integral_prod_left
  have bA (z) : ‖A z‖ ≤ ∫ y, ‖σ y‖ := norm_integral_le_of_norm_le hσ.norm (.of_forall fun y => by
    --> z y : Space  ⊢ ‖σ y * gs (2 * b) (z - y)‖ ≤ ‖σ y‖
    rw [norm_mul]; /-> ⊢ ‖σ y‖ * ‖gs (2 * b) (z - y)‖ ≤ ‖σ y‖ -/ exact mul_le_of_le_one_right (norm_nonneg _) (gs_norm hb2 _))
  have fub {B : Space → ℝ} (hB : Integrable B) {C} (hC : ∀ z, ‖B z‖ ≤ C) :
      ∫ z, B z * A z = ∫ y, σ y * ∫ z, B z * gs (2 * b) (z - y) := by
    simp only [hA, smear, ← integral_const_mul]
    --> ⊢ ∫ (z : Space) (a : Space), B z * (σ a * gs (2 * b) (z - a)) = ∫ (y : Space) (a : Space), σ y * (B a * gs (2 * b) (a - y))
    rw [integral_integral_swap (ip.bdd_mul hB.1.comp_fst (.of_forall fun p => hC p.1))]
    --> ⊢ ∫ (y : Space) (x : Space), B x * (σ y * gs (2 * b) (x - y)) = …
    simp only [mul_left_comm]
  have ig (x) := (gs_int hb2).comp_sub_right x
  --> ig : ∀ (x : Space), Integrable (fun t => gs (2 * b) (t - x)) volume
  have e1 (x) : ∫ z, gs (2 * b) (z - x) * A z = c * smear σ b x := by
    rw [fub (ig x) fun z => gs_norm hb2 _]
    --> ⊢ ∫ (y : Space), σ y * ∫ (z : Space), gs (2 * b) (z - x) * gs (2 * b) (z - y) = c * smear σ b x
    simp only [conv, smear, ← integral_const_mul, mul_left_comm]
  have e2 : ∫ z, A z * A z = c * ∫ y, σ y * smear σ b y := by
    rw [fub iA bA]
    --> ⊢ ∫ (y : Space), σ y * ∫ (z : Space), A z * gs (2 * b) (z - y) = c * ∫ (y : Space), σ y * smear σ b y
    simp only [mul_comm (A _), e1, ← integral_const_mul, mul_left_comm]
  have i1 (i j) (_ : j ∈ Finset.univ) := (ig (x j)).bdd_mul (ig (x i)).1 (.of_forall fun z => gs_norm hb2 _)
  --> i1 : ∀ (i j : Fin N), j ∈ Finset.univ → Integrable (fun x_2 => gs (2 * b) (x_2 - x i) * gs (2 * b) (x_2 - x j)) volume
  have i1' (i) (_ : i ∈ Finset.univ) := integrable_finsetSum _ (i1 i)
  --> i1' : ∀ i ∈ Finset.univ, Integrable (fun a => ∑ i_1, gs (2 * b) (a - x i) * gs (2 * b) (a - x i_1)) volume
  have i2 (i) (_ : i ∈ Finset.univ) := iA.bdd_mul (ig (x i)).1 (.of_forall fun z => gs_norm hb2 _)
  --> i2 : ∀ i ∈ Finset.univ, Integrable (fun x_2 => gs (2 * b) (x_2 - x i) * A x_2) volume
  have j1 := (integrable_finsetSum _ i1').const_mul (l ^ 2)
  --> j1 : Integrable (fun x_1 => l ^ 2 * ∑ i, ∑ i_1, gs (2 * b) (x_1 - x i) * gs (2 * b) (x_1 - x i_1)) volume
  have j2 := (integrable_finsetSum _ i2).const_mul (2 * l)
  --> j2 : Integrable (fun x_1 => 2 * l * ∑ i, gs (2 * b) (x_1 - x i) * A x_1) volume
  have : 0 ≤ ∫ z, (l ^ 2 * ∑ i, ∑ j, gs (2 * b) (z - x i) * gs (2 * b) (z - x j) -
      2 * l * ∑ i, gs (2 * b) (z - x i) * A z + A z * A z) := integral_nonneg fun z => by
    --> z : Space
    --> ⊢ 0 z ≤ l ^ 2 * ∑ i, ∑ j, gs (2 * b) (z - x i) * gs (2 * b) (z - x j) - 2 * l * ∑ i, gs (2 * b) (z - x i) * A z + A z * A z
    simp only [← Finset.mul_sum, ← Finset.sum_mul, Pi.zero_apply]
    --> ⊢ 0 ≤ l ^ 2 * ((∑ i, gs (2 * b) (z - x i)) * ∑ i, gs (2 * b) (z - x i)) - 2 * l * ((∑ i, gs (2 * b) (z - x i)) * A z) + A z * A z
    linear_combination sq_nonneg (l * ∑ i, gs (2 * b) (z - x i) - A z)
  rw [integral_add (j1.sub' j2) (iA.bdd_mul iA.1 (.of_forall bA)), integral_sub j1 j2, integral_const_mul,
    integral_const_mul, integral_finsetSum _ i1', integral_finsetSum _ i2] at this
  --> this : 0 ≤ ((l ^ 2 * ∑ i, ∫ (a : Space), ∑ i_1, gs (2 * b) (a - x i) * gs (2 * b) (a - x i_1)) - 2 * l * ∑ i, ∫ (a : Space), gs (2 * b) (a - x i) * A a) + ∫ (a : Space), A a * A a
  simp only [integral_finsetSum _ (i1 _), conv, e1, e2] at this
  --> this : 0 ≤ l ^ 2 * ∑ x_1, ∑ x_2, c * gs b (x x_1 - x x_2) - 2 * l * ∑ x_1, c * smear σ b (x x_1) + c * ∫ (y : Space), σ y * smear σ b y
  simp only [← Finset.mul_sum] at this
  --> this : 0 ≤ l ^ 2 * (c * ∑ i, ∑ i_1, gs b (x i - x i_1)) - 2 * l * (c * ∑ i, smear σ b (x i)) + …
  exact nonneg_of_mul_nonneg_right (by linarith) hc

lemma gs_mix (y : Space) : ∫ t in Ioi 0, gs (t ^ 2) y = √π / 2 * ‖y‖⁻¹ := by
  have := integral_gaussian_Ioi (‖y‖ ^ 2)
  --> this : ∫ (x : ℝ) in Ioi 0, rexp (-‖y‖ ^ 2 * x ^ 2) = √(π / ‖y‖ ^ 2) / 2
  rw [sqrt_div pi_pos.le, sqrt_sq (norm_nonneg _)] at this
  --> this : ∫ (x : ℝ) in Ioi 0, rexp (-‖y‖ ^ 2 * x ^ 2) = √π / ‖y‖ / 2
  refine .trans ?_ (this.trans (by ring))
  --> ⊢ ∫ (t : ℝ) in Ioi 0, gs (t ^ 2) y = ∫ (x : ℝ) in Ioi 0, rexp (-‖y‖ ^ 2 * x ^ 2)
  simp only [gs, neg_mul, mul_comm (‖y‖ ^ 2)]

lemma gs_mix_int {y : Space} (hy : y ≠ 0) : IntegrableOn (fun t => gs (t ^ 2) y) (Ioi 0) :=
  Integrable.of_integral_ne_zero (by rw [gs_mix]; /-> ⊢ √π / 2 * ‖y‖⁻¹ ≠ 0 -/ positivity)

lemma Dens.smear_mix (h : Dens m) {x : Space} (hx : x ≠ 0) :
    IntegrableOn (fun t => smear (sig m) (t ^ 2) x) (Ioi 0) ∧ ∫ t in Ioi 0, smear (sig m) (t ^ 2) x = √π / 2 * Pot m ‖x‖ := by
  have hm := h.meas
  --> hm : Measurable m
  have ip : Integrable (fun p : Space × ℝ => sig m p.1 * gs (p.2 ^ 2) (x - p.1)) (volume.prod (volume.restrict (Ioi 0))) := by
    refine (integrable_prod_iff (Measurable.aestronglyMeasurable (by unfold sig gs; fun_prop))).2 ⟨?_, ?_⟩
    --> ⊢ ∀ᵐ (x_1 : Space), Integrable (fun y => sig m (x_1, y).1 * gs ((x_1, y).2 ^ 2) (x - (x_1, y).1)) (volume.restrict (Ioi 0))
    · filter_upwards [Measure.ae_ne volume x] with y hy
      --> y : Space;  hy : y ≠ x
      --> ⊢ Integrable (fun y_1 => sig m y * gs (y_1 ^ 2) (x - y)) (volume.restrict (Ioi 0))
      exact (gs_mix_int (sub_ne_zero.2 hy.symm)).const_mul _
    --> ⊢ Integrable (fun x_1 => ∫ (y : ℝ) in Ioi 0, ‖sig m (x_1, y).1 * gs ((x_1, y).2 ^ 2) (x - (x_1, y).1)‖) volume
    · refine ((h.newton hx).1.norm.const_mul (√π / 2)).congr (.of_forall fun y => ?_)
      --> y : Space  ⊢ (fun x_1 => √π / 2 * ‖‖x_1 - x‖⁻¹ * sig m x_1‖) y = … y
      simp only [norm_mul, norm_of_nonneg (gs_pos _ _).le, integral_const_mul, gs_mix, norm_inv, norm_norm, norm_sub_rev x]
      --> ⊢ √π / 2 * (‖y - x‖⁻¹ * ‖sig m y‖) = ‖sig m y‖ * (√π / 2 * ‖y - x‖⁻¹)
      ring
  refine ⟨ip.integral_prod_right, (integral_integral_swap (f := fun y t => sig m y * gs (t ^ 2) (x - y)) ip).symm.trans ?_⟩
  --> ⊢ ∫ (x_1 : Space), ∫ (y : ℝ) in Ioi 0, sig m x_1 * gs (y ^ 2) (x - x_1) = √π / 2 * Pot m ‖x‖
  rw [← (h.newton hx).2, ← integral_const_mul]
  --> ⊢ … = ∫ (a : Space), √π / 2 * (‖a - x‖⁻¹ * sig m a)
  congr 1; ext y
  --> y : Space  ⊢ ∫ (y_1 : ℝ) in Ioi 0, sig m y * gs (y_1 ^ 2) (x - y) = √π / 2 * (‖y - x‖⁻¹ * sig m y)
  rw [integral_const_mul, gs_mix, norm_sub_rev]; /-> ⊢ sig m y * (√π / 2 * ‖y - x‖⁻¹) = √π / 2 * (‖y - x‖⁻¹ * sig m y) -/ ring

lemma Dens.smear_mix2 (h : Dens m) : IntegrableOn (fun t => ∫ x, sig m x * smear (sig m) (t ^ 2) x) (Ioi 0) ∧
    ∫ t in Ioi 0, ∫ x, sig m x * smear (sig m) (t ^ 2) x = √π / 2 * DD m m := by
  have hm := h.meas
  --> hm : Measurable m
  have ms : StronglyMeasurable fun p : Space × ℝ => smear (sig m) (p.2 ^ 2) p.1 :=
    StronglyMeasurable.integral_prod_right (Measurable.stronglyMeasurable (by unfold sig gs; /-> ⊢ Measurable (Function.uncurry fun p y => m ‖y‖ / (4 * π * ‖y‖) * rexp (-p.2 ^ 2 * ‖p.1 - y‖ ^ 2)) -/ fun_prop))
  have ip : Integrable (fun p : Space × ℝ => sig m p.1 * smear (sig m) (p.2 ^ 2) p.1) (volume.prod (volume.restrict (Ioi 0))) := by
    refine (integrable_prod_iff (h.int_sig.1.comp_fst.fun_mul ms.aestronglyMeasurable)).2 ⟨?_, ?_⟩
    --> ⊢ ∀ᵐ (x : Space), Integrable (fun y => sig m (x, y).1 * smear (sig m) ((x, y).2 ^ 2) (x, y).1) (volume.restrict (Ioi 0))
    · filter_upwards [Measure.ae_ne volume 0] with y hy
      --> y : Space;  hy : y ≠ 0
      --> ⊢ Integrable (fun y_1 => sig m y * smear (sig m) (y_1 ^ 2) y) (volume.restrict (Ioi 0))
      exact (h.smear_mix hy).1.const_mul _
    --> ⊢ Integrable (fun x => ∫ (y : ℝ) in Ioi 0, ‖sig m (x, y).1 * smear (sig m) ((x, y).2 ^ 2) (x, y).1‖ ∂volume) volume
    · simp only [norm_mul, integral_const_mul]
      --> ⊢ Integrable (fun x => ‖sig m x‖ * ∫ (a : ℝ) in Ioi 0, ‖smear (sig m) (a ^ 2) x‖ ∂volume) volume
      refine h.int_sig.norm.mul_bdd (c := √π / 2 * ∫ r in Ioi 0, |(|m r|)|) ms.norm.integral_prod_right'.aestronglyMeasurable ?_
      --> ⊢ ∀ᵐ (x : Space), ‖…‖ ≤ √π / 2 * ∫ (r : ℝ) in Ioi 0, |(|m r|)|
      filter_upwards [Measure.ae_ne volume 0] with x hx
      --> x : Space;  hx : x ≠ 0
      refine (norm_integral_le_of_norm_le (h.abs.smear_mix hx).1 (.of_forall fun t => ?_)).trans ?_
      --> t : ℝ  ⊢ ‖‖smear (sig m) (t ^ 2) x‖‖ ≤ smear (sig fun r => |m r|) (t ^ 2) x
      · rw [norm_norm]
        --> ⊢ ‖smear (sig m) (t ^ 2) x‖ ≤ smear (sig fun r => |m r|) (t ^ 2) x
        refine (norm_integral_le_integral_norm _).trans_eq ?_
        --> ⊢ ∫ (a : Space), ‖sig m a * gs (t ^ 2) (x - a)‖ = smear (sig fun r => |m r|) (t ^ 2) x
        simp [smear, sig, abs_of_pos (gs_pos _ _), abs_of_pos pi_pos]
      --> ⊢ ∫ (x_1 : ℝ) in Ioi 0, smear (sig fun r => |m r|) (x_1 ^ 2) x ≤ √π / 2 * ∫ (r : ℝ) in Ioi 0, |(|m r|)|
      · rw [(h.abs.smear_mix hx).2]
        --> ⊢ √π / 2 * Pot (fun r => |m r|) ‖x‖ ≤ √π / 2 * ∫ (r : ℝ) in Ioi 0, |(|m r|)|
        exact mul_le_mul_of_nonneg_left ((le_abs_self _).trans (h.abs.pot_le _)) (by positivity)
  refine ⟨ip.integral_prod_right, (integral_integral_swap (f := fun y t => sig m y * smear (sig m) (t ^ 2) y) ip).symm.trans ?_⟩
  --> ⊢ ∫ (x : Space), ∫ (y : ℝ) in Ioi 0, sig m x * smear (sig m) (y ^ 2) x = √π / 2 * DD m m
  rw [← h.newton2, ← integral_const_mul]
  --> ⊢ … = ∫ (a : Space), √π / 2 * (sig m a * ∫ (y : Space), ‖y - a‖⁻¹ * sig m y)
  apply integral_congr_ae
  --> ⊢ (fun a => ∫ (y : ℝ) in Ioi 0, sig m a * smear (sig m) (y ^ 2) a) =ᵐ[volume] fun a => …
  filter_upwards [Measure.ae_ne volume 0] with x hx
  --> x : Space;  hx : x ≠ 0
  --> ⊢ ∫ (y : ℝ) in Ioi 0, sig m x * smear (sig m) (y ^ 2) x = √π / 2 * (sig m x * ∫ (y : Space), ‖y - x‖⁻¹ * sig m y)
  rw [integral_const_mul, (h.smear_mix hx).2, (h.newton hx).2]; /-> ⊢ sig m x * (√π / 2 * Pot m ‖x‖) = √π / 2 * (sig m x * Pot m ‖x‖) -/ ring

lemma Dens.smear_le (h : Dens m) : ∃ C ≥ 0, ∀ t > 0, ∀ x, |smear (sig m) (t ^ 2) x| ≤ C / t ^ 2 := by
  obtain ⟨C, hC⟩ := h.bdd
  --> C : ℝ;  hC : ∀ (r : ℝ), |m r| ≤ C
  have C0 : 0 ≤ C := (abs_nonneg _).trans (hC 0)
  have i1 : Integrable fun y => gs 1 y / ‖y‖ := by
    refine (integrable_fun_norm_addHaar volume (f := fun r => exp (-1 * r ^ 2) / r)).2 ?_
    --> ⊢ IntegrableOn (fun y => y ^ (Module.finrank ℝ Space - 1) • (rexp (-1 * y ^ 2) / y)) (Ioi 0) volume
    refine (integrable_mul_exp_neg_mul_sq one_pos).integrableOn.congr_fun (fun r (hr : 0 < r) => ?_) measurableSet_Ioi
    --> r : ℝ;  hr : 0 < r
    --> ⊢ (fun x => x * rexp (-1 * x ^ 2)) r = r ^ (Module.finrank ℝ Space - 1) • (rexp (-1 * r ^ 2) / r)
    simp; /-> ⊢ r * rexp (-r ^ 2) = r ^ 2 * (rexp (-r ^ 2) / r) -/ field_simp
  refine ⟨C / (4 * π) * 2 * ∫ y, gs 1 y / ‖y‖, by unfold gs; positivity, fun t ht x => ?_⟩
  --> t : ℝ;  ht : t > 0;  x : Space
  --> ⊢ |smear (sig m) (t ^ 2) x| ≤ (C / (4 * π) * 2 * ∫ (y : Space), gs 1 y / ‖y‖) / t ^ 2
  have e (y) : gs (t ^ 2) y / ‖y‖ = t * (gs 1 (t • y) / ‖t • y‖) := by
    simp only [gs, norm_smul, norm_of_nonneg ht.le]; /-> ⊢ rexp (-t ^ 2 * ‖y‖ ^ 2) / ‖y‖ = t * (rexp (-1 * (t * ‖y‖) ^ 2) / (t * ‖y‖)) -/ field_simp
  have i2 : Integrable fun y => gs (t ^ 2) y / ‖y‖ := by
    simp only [e]; /-> ⊢ Integrable (fun y => t * (gs 1 (t • y) / ‖t • y‖)) volume -/ exact (i1.comp_smul ht.ne').const_mul t
  refine (norm_integral_le_of_norm_le ((i2.fun_add (i2.comp_sub_left x)).const_mul (C / (4 * π)))
    (f := fun y => sig m y * gs (t ^ 2) (x - y)) ?_).trans_eq ?_
  --> ⊢ ∀ᵐ (x_1 : Space), ‖sig m x_1 * gs (t ^ 2) (x - x_1)‖ ≤ C / (4 * π) * (gs (t ^ 2) x_1 / ‖x_1‖ + gs (t ^ 2) (x - x_1) / ‖x - x_1‖)
  · filter_upwards [Measure.ae_ne volume x] with y hy
    --> y : Space;  hy : y ≠ x
    --> ⊢ ‖sig m y * gs (t ^ 2) (x - y)‖ ≤ C / (4 * π) * (gs (t ^ 2) y / ‖y‖ + gs (t ^ 2) (x - y) / ‖x - y‖)
    have hxy := norm_pos_iff.2 (sub_ne_zero.2 hy.symm)
    --> hxy : 0 < ‖x - y‖
    calc _ = |m ‖y‖| / (4 * π) * (gs (t ^ 2) (x - y) / ‖y‖) := by
          simp [sig, abs_of_pos (gs_pos _ _), abs_of_pos pi_pos]; /-> ⊢ |m ‖y‖| / (4 * π * ‖y‖) * gs (t ^ 2) (x - y) = |m ‖y‖| / (4 * π) * (gs (t ^ 2) (x - y) / ‖y‖) -/ ring
      _ ≤ _ := by
          simp only [gs, neg_mul]
          --> ⊢ |m ‖y‖| / (4 * π) * (rexp (-(t ^ 2 * ‖x - y‖ ^ 2)) / ‖y‖) ≤ C / (4 * π) * (rexp (-(t ^ 2 * ‖y‖ ^ 2)) / ‖y‖ + rexp (-(t ^ 2 * ‖x - y‖ ^ 2)) / ‖x - y‖)
          gcongr ?_ / _ * ?_
          --> ⊢ |m ‖y‖| ≤ C
          · exact hC _
          --> ⊢ rexp (-(t ^ 2 * ‖x - y‖ ^ 2)) / ‖y‖ ≤ rexp (-(t ^ 2 * ‖y‖ ^ 2)) / ‖y‖ + …
          rcases le_total ‖y‖ ‖x - y‖ with h | h
          --> h : ‖y‖ ≤ ‖x - y‖
          · exact le_add_of_le_of_nonneg (by gcongr) (by positivity)
          --> h : ‖x - y‖ ≤ ‖y‖
          · exact le_add_of_nonneg_of_le (by positivity) (by gcongr)
  --> ⊢ ∫ (x_1 : Space), C / (4 * π) * (gs (t ^ 2) x_1 / ‖x_1‖ + gs (t ^ 2) (x - x_1) / ‖x - x_1‖) = …
  · rw [integral_const_mul, integral_add i2 (i2.comp_sub_left x),
      integral_sub_left_eq_self (fun y => gs (t ^ 2) y / ‖y‖)]
    --> ⊢ C / (4 * π) * ((∫ (a : Space), gs (t ^ 2) a / ‖a‖) + ∫ (x : Space), gs (t ^ 2) x / ‖x‖ ∂volume) = …
    simp only [e, integral_const_mul, Measure.integral_comp_smul volume fun y => gs 1 y / ‖y‖]
    --> ⊢ C / (4 * π) * ((t * |(t ^ Module.finrank ℝ Space)⁻¹| • ∫ (x : Space), gs 1 x / ‖x‖) + t * |(t ^ Module.finrank ℝ Space)⁻¹| • ∫ (x : Space), gs 1 x / ‖x‖) = (C / (4 * π) * 2 * ∫ (x : Space), gs 1 x / ‖x‖) / t ^ 2
    simp [abs_of_pos ht]; field_simp; /-> ⊢ (C * ∫ (x : Space), gs 1 x / ‖x‖) * (1 + 1) = (C * ∫ (x : Space), gs 1 x / ‖x‖) * 2 -/ ring

/-- Onsager's inequality, at the coupling `s ^ 2`. -/
lemma Dens.onsager (h : Dens m) : ∃ K > 0, ∀ s > 0, ∀ N, ∀ᵐ x : Cfg N,
    ∑ i, Pot m ‖x i‖ - DD m m / 2 / s ^ 2 - N * (K * s) ≤ s ^ 2 / 2 * ∑ i, ∑ j, ‖x i - x j‖⁻¹ := by
  obtain ⟨C, C0, hC⟩ := h.smear_le
  --> C : ℝ;  C0 : C ≥ 0;  hC : ∀ t > 0, ∀ (x : Space), |smear (sig m) (t ^ 2) x| ≤ C / t ^ 2
  refine ⟨(1 + 2 * C) * (π / 2) / √π, by positivity, fun s hs N => ?_⟩
  --> s : ℝ;  hs : s > 0;  N : ℕ
  --> ⊢ ∀ᵐ (x : Cfg N), … - ↑N * ((1 + 2 * C) * (π / 2) / √π * s) ≤ s ^ 2 / 2 * ∑ i, ∑ j, ‖x i - x j‖⁻¹
  filter_upwards [ae_distinct] with x hx
  --> x : Cfg N;  hx : ∀ (i : Fin N), x i ≠ 0 ∧ ∀ (j : Fin N), i ≠ j → x i ≠ x j
  let k (i j : Fin N) (t : ℝ) := gs (t ^ 2) (x i - x j) - if i = j then 1 else 0
  have hk (i j) : IntegrableOn (k i j) (Ioi 0) ∧ ∫ t in Ioi 0, k i j t = √π / 2 * ‖x i - x j‖⁻¹ := by
    by_cases e : i = j
    --> e : i = j
    · simp [k, e, gs]
    --> e : ¬i = j
    · simp only [k, e, if_false, sub_zero]
      --> ⊢ IntegrableOn (fun t => gs (t ^ 2) (x i - x j)) (Ioi 0) volume ∧ ∫ (t : ℝ) in Ioi 0, gs (t ^ 2) (x i - x j) = √π / 2 * ‖x i - x j‖⁻¹
      exact ⟨gs_mix_int (sub_ne_zero.2 ((hx i).2 j e)), gs_mix _⟩
  have key : ∀ t ∈ Ioi (0 : ℝ), -(N * (1 + 2 * C) * s ^ 4) * (1 + (s * t) ^ 2)⁻¹ ≤ s ^ 4 * ∑ i, ∑ j, k i j t -
      2 * s ^ 2 * ∑ i, smear (sig m) (t ^ 2) (x i) + ∫ y, sig m y * smear (sig m) (t ^ 2) y := by
    intro t (ht : 0 < t)
    --> t : ℝ;  ht : 0 < t
    have a1 := gauss_pos h.int_sig (pow_pos ht 2) x (s ^ 2)
    --> a1 : 0 ≤ (s ^ 2) ^ 2 * ∑ i, ∑ j, gs (t ^ 2) (x i - x j) - 2 * s ^ 2 * ∑ i, smear (sig m) (t ^ 2) (x i) + ∫ (y : Space), sig m y * smear (sig m) (t ^ 2) y
    have a2 := gauss_pos h.int_sig (pow_pos ht 2) x 0
    --> a2 : 0 ≤ 0 ^ 2 * ∑ i, ∑ j, gs (t ^ 2) (x i - x j) - 2 * 0 * ∑ i, smear (sig m) (t ^ 2) (x i) + ∫ (y : Space), sig m y * smear (sig m) (t ^ 2) y
    have a3 : ∑ i, ∑ j, gs (t ^ 2) (x i - x j) = ∑ i, ∑ j, k i j t + N := by simp [k]
    have a4 : 0 ≤ ∑ i, ∑ j, k i j t := Finset.sum_nonneg fun i _ => Finset.sum_nonneg fun j _ => by
      --> i : Fin N;  x✝¹ : i ∈ Finset.univ;  j : Fin N;  x✝ : j ∈ Finset.univ  ⊢ 0 ≤ k i j t
      by_cases e : i = j <;> simp [k, e, gs, exp_nonneg]
    have a5 : ∑ i, smear (sig m) (t ^ 2) (x i) * t ^ 2 ≤ ∑ _i : Fin N, C :=
      Finset.sum_le_sum fun i _ => (le_div_iff₀ (by positivity)).1 ((le_abs_self _).trans (hC t ht _))
    simp only [← Finset.sum_mul, Finset.sum_const, Finset.card_fin, nsmul_eq_mul] at a5
    --> a5 : (∑ i, smear (sig m) (t ^ 2) (x i)) * t ^ 2 ≤ ↑N * C
    rw [mul_inv_le_iff₀ (by positivity)]
    --> ⊢ -(↑N * (1 + 2 * C) * s ^ 4) ≤ (… + …) * (1 + (s * t) ^ 2)
    linear_combination a1 + s ^ 4 * a3 + (s * t) ^ 2 * (a2 + s ^ 4 * a4) + 2 * s ^ 4 * a5
  have i1 (i j) (_ : j ∈ Finset.univ) := (hk i j).1.integrable
  --> i1 : ∀ (i j : Fin N), j ∈ Finset.univ → Integrable (k i j) (volume.restrict (Ioi 0))
  have i1' (i) (_ : i ∈ Finset.univ) := integrable_finsetSum _ (i1 i)
  --> i1' : ∀ i ∈ Finset.univ, Integrable (fun a => ∑ i_1, k i i_1 a) (volume.restrict (Ioi 0))
  have i2 (i) (_ : i ∈ Finset.univ) := (h.smear_mix (hx i).1).1.integrable
  --> i2 : ∀ i ∈ Finset.univ, Integrable (fun t => smear (sig m) (t ^ 2) (x i)) (volume.restrict (Ioi 0))
  have j1 := (integrable_finsetSum _ i1').const_mul (s ^ 4)
  --> j1 : Integrable (fun x => s ^ 4 * ∑ i, ∑ i_1, k i i_1 x) (volume.restrict (Ioi 0))
  have j2 := (integrable_finsetSum _ i2).const_mul (2 * s ^ 2)
  --> j2 : Integrable (fun x_1 => 2 * s ^ 2 * ∑ i, smear (sig m) (x_1 ^ 2) (x i)) (volume.restrict (Ioi 0))
  have := setIntegral_mono_on ((integrable_inv_one_add_sq.comp_mul_left' hs.ne').const_mul _).integrableOn
    ((j1.sub' j2).fun_add h.smear_mix2.1) measurableSet_Ioi key
  --> this : ∫ (x : ℝ) in Ioi 0, -(↑N * (1 + 2 * C) * s ^ 4) * (1 + (s * x) ^ 2)⁻¹ ≤ ∫ (x_1 : ℝ) in Ioi 0, s ^ 4 * ∑ i, ∑ i_1, k i i_1 x_1 - 2 * s ^ 2 * ∑ i, smear (sig m) (x_1 ^ 2) (x i) + ∫ (x : Space), sig m x * smear (sig m) (x_1 ^ 2) x
  rw [integral_add (j1.sub' j2) h.smear_mix2.1, integral_sub j1 j2] at this
  --> this : … ≤ ((∫ (a : ℝ) in Ioi 0, s ^ 4 * ∑ i, ∑ i_1, k i i_1 a) - ∫ (a : ℝ) in Ioi 0, 2 * s ^ 2 * ∑ i, smear (sig m) (a ^ 2) (x i)) + ∫ (a : ℝ) in Ioi 0, ∫ (x : Space), sig m x * smear (sig m) (a ^ 2) x
  simp only [integral_const_mul, integral_finsetSum _ i1', integral_finsetSum _ i2, integral_finsetSum _ (i1 _),
    (hk _ _).2, h.smear_mix2.2, (h.smear_mix (hx _).1).2, integral_comp_mul_left_Ioi (fun t : ℝ => (1 + t ^ 2)⁻¹) 0 hs,
    integral_Ioi_inv_one_add_sq, mul_zero, arctan_zero, smul_eq_mul, ← Finset.mul_sum] at this
  --> this : -(↑N * (1 + 2 * C) * s ^ 4) * (s⁻¹ * (π / 2 - 0)) ≤ s ^ 4 * (√π / 2 * ∑ i, ∑ i_1, ‖x i - x i_1‖⁻¹) - 2 * s ^ 2 * (√π / 2 * ∑ i, Pot m ‖x i‖) + √π / 2 * DD m m
  refine le_of_mul_le_mul_left (sub_nonneg.1 ((sub_nonneg.2 this).trans_eq ?_)) (by positivity : 0 < √π * s ^ 2)
  --> ⊢ s ^ 4 * (√π / 2 * ∑ i, ∑ i_1, ‖x i - x i_1‖⁻¹) - 2 * s ^ 2 * (√π / 2 * ∑ i, Pot m ‖x i‖) + √π / 2 * DD m m - -(↑N * (1 + 2 * C) * s ^ 4) * (s⁻¹ * (π / 2 - 0)) = √π * s ^ 2 * (s ^ 2 / 2 * ∑ i, ∑ j, ‖x i - x j‖⁻¹) - √π * s ^ 2 * (… - …)
  generalize ∑ i, ∑ j, ‖x i - x j‖⁻¹ = S
  --> S : ℝ  ⊢ s ^ 4 * (√π / 2 * S) - … + √π / 2 * DD m m - … = √π * s ^ 2 * (s ^ 2 / 2 * S) - …
  field_simp; /-> ⊢ √π * (s ^ 2 * (s ^ 2 * S - 2 * ∑ i, Pot m ‖x i‖) + DD m m) - -(s ^ 3 * ↑N * (1 + 2 * C) * (π - 2 * 0)) = s ^ 4 * √π * S - (√π * (s ^ 2 * 2 * ∑ i, Pot m ‖x i‖ - DD m m) - s ^ 3 * ↑N * (1 + 2 * C) * π) -/ ring

end Bos
end

/-! ## Electrostatics of radial charges -/

noncomputable section
namespace Bos
open MeasureTheory Set Real Filter Topology
variable {m d f : ℝ → ℝ}

lemma Dens.comb (h : Dens m) (g : Dens d) (c : ℝ) : Dens fun r => m r + c * d r := by
  obtain ⟨h1, ⟨A, h2⟩, ⟨B, h3⟩⟩ := h
  --> h1 : Measurable m;  A : ℝ;  h2 : ∀ (r : ℝ), |m r| ≤ A;  B : ℝ;  h3 : ∀ r > B, m r = 0
  obtain ⟨g1, ⟨A', g2⟩, ⟨B', g3⟩⟩ := g
  --> g1 : Measurable d;  A' : ℝ;  g2 : ∀ (r : ℝ), |d r| ≤ A';  B' : ℝ;  g3 : ∀ r > B', d r = 0
  refine ⟨by fun_prop, ⟨A + |c| * A', fun r => ?_⟩, ⟨max B B', fun r hr => ?_⟩⟩
  --> r : ℝ  ⊢ |m r + c * d r| ≤ A + |c| * A'
  · grw [abs_add_le, abs_mul, h2, g2]
  --> r : ℝ;  hr : r > max B B'  ⊢ m r + c * d r = 0
  · simp [h3 r (max_lt_iff.1 hr).1, g3 r (max_lt_iff.1 hr).2]

lemma Dens.pot_cont (h : Dens m) : Continuous (Pot m) := by
  refine continuous_of_dominated (fun a => (h.int_kernel a).1) (fun a => ?_) h.abs.int ?_ <;>
    refine ae_restrict_of_forall_mem measurableSet_Ioi fun r (hr : 0 < r) => ?_
  --> a r : ℝ;  hr : 0 < r  ⊢ ‖r / max r a * m r‖ ≤ |m r|
  · rw [norm_mul]; exact mul_le_of_le_one_left (abs_nonneg _) (kernel_abs hr a)
  --> r : ℝ;  hr : 0 < r  ⊢ Continuous fun x => r / max r x * m r
  · fun_prop (disch := intros; /-> ⊢ max r x✝ ≠ 0 -/ positivity)

lemma pot_comb (h : Dens m) (g : Dens d) (c a : ℝ) : Pot (fun r => m r + c * d r) a = Pot m a + c * Pot d a := by
  unfold Pot
  --> ⊢ ∫ (r : ℝ) in Ioi 0, r / max r a * (fun r => m r + c * d r) r = (∫ (r : ℝ) in Ioi 0, r / max r a * m r) + c * ∫ (r : ℝ) in Ioi 0, r / max r a * d r
  rw [← integral_const_mul, ← integral_add (h.int_kernel a) ((g.int_kernel a).const_mul c)]
  --> ⊢ … = ∫ (a_1 : ℝ) in Ioi 0, a_1 / max a_1 a * m a_1 + c * (a_1 / max a_1 a * d a_1)
  congr 1; ext r; /-> r : ℝ  ⊢ r / max r a * (fun r => m r + c * d r) r = r / max r a * m r + c * (r / max r a * d r) -/ ring

lemma mass_comb (h : Dens m) (g : Dens d) (c : ℝ) : Mass (fun r => m r + c * d r) = Mass m + c * Mass d := by
  unfold Mass
  --> ⊢ ∫ (r : ℝ) in Ioi 0, r * (fun r => m r + c * d r) r = (∫ (r : ℝ) in Ioi 0, r * m r) + c * ∫ (r : ℝ) in Ioi 0, r * d r
  rw [← integral_const_mul, ← integral_add (h.int_mul continuous_id') ((g.int_mul continuous_id').const_mul c)]
  --> ⊢ ∫ (r : ℝ) in Ioi 0, r * (fun r => m r + c * d r) r = ∫ (a : ℝ) in Ioi 0, a * m a + c * (a * d a)
  congr 1; ext r; /-> r : ℝ  ⊢ r * (fun r => m r + c * d r) r = r * m r + c * (r * d r) -/ ring

lemma Dens.int_dd (h : Dens m) (g : Dens d) : IntegrableOn (fun r => r * m r * Pot d r) (Ioi 0) := by
  simpa only [mul_right_comm] using h.int_mul (continuous_id'.fun_mul g.pot_cont)

lemma dd_symm (h : Dens m) (g : Dens d) : DD m d = DD d m := by
  simp only [DD, Pot, ← integral_const_mul]
  --> ⊢ ∫ (r : ℝ) (a : ℝ) in Ioi 0, r * m r * (a / max a r * d a) = ∫ (r : ℝ) (a : ℝ) in Ioi 0, r * d r * (a / max a r * m a)
  rw [integral_integral_swap]
  --> ⊢ ∫ (y : ℝ) (x : ℝ) in Ioi 0, x * m x * (y / max y x * d y) = …
  · congr 1; ext a; congr 1; ext b; rw [max_comm]; /-> a b : ℝ  ⊢ b * m b * (a / max b a * d a) = a * d a * (b / max b a * m b) -/ ring
  --> ⊢ Integrable (Function.uncurry fun r a => r * m r * (a / max a r * d a)) ((volume.restrict (Ioi 0)).prod (volume.restrict (Ioi 0)))
  · refine (((h.int_mul continuous_id').mul_prod g.int).bdd_mul (f := fun p => p.2 / max p.2 p.1) (c := 1)
      (Measurable.aestronglyMeasurable (by fun_prop)) ?_).congr (.of_forall fun p => ?_)
    --> ⊢ ∀ᵐ (x : ℝ × ℝ) ∂(volume.restrict (Ioi 0)).prod (volume.restrict (Ioi 0)), ‖x.2 / max x.2 x.1‖ ≤ 1
    · rw [Measure.prod_restrict]
      --> ⊢ ∀ᵐ (x : ℝ × ℝ) ∂(volume.prod volume).restrict (Ioi 0 ×ˢ Ioi 0), ‖x.2 / max x.2 x.1‖ ≤ 1
      exact ae_restrict_of_forall_mem (measurableSet_Ioi.prod measurableSet_Ioi) fun p hp => kernel_abs hp.2 _
    --> p : ℝ × ℝ
    --> ⊢ (fun x => x.2 / max x.2 x.1 * (x.1 * m x.1 * d x.2)) p = Function.uncurry (fun r a => r * m r * (a / max a r * d a)) p
    · simp only [Function.uncurry]; /-> ⊢ p.2 / max p.2 p.1 * (p.1 * m p.1 * d p.2) = p.1 * m p.1 * (p.2 / max p.2 p.1 * d p.2) -/ ring

lemma dd_comb (h : Dens m) (g : Dens d) (c : ℝ) :
    DD (fun r => m r + c * d r) (fun r => m r + c * d r) = DD m m + 2 * c * DD m d + c ^ 2 * DD d d := by
  have e {k} (hk : Dens k) : DD (fun r => m r + c * d r) k = DD m k + c * DD d k := by
    unfold DD
    --> ⊢ ∫ (r : ℝ) in Ioi 0, r * (fun r => m r + c * d r) r * Pot k r = (∫ (r : ℝ) in Ioi 0, r * m r * Pot k r) + c * ∫ (r : ℝ) in Ioi 0, r * d r * Pot k r
    rw [← integral_const_mul, ← integral_add (h.int_dd hk) ((g.int_dd hk).const_mul c)]
    --> ⊢ … = ∫ (a : ℝ) in Ioi 0, a * m a * Pot k a + c * (a * d a * Pot k a)
    congr 1; ext r; /-> r : ℝ  ⊢ r * (fun r => m r + c * d r) r * Pot k r = r * m r * Pot k r + c * (r * d r * Pot k r) -/ ring
  rw [e (h.comb g c), dd_symm h (h.comb g c), dd_symm g (h.comb g c), e h, e g, dd_symm g h]; /-> ⊢ DD m m + c * DD m d + c * (DD m d + c * DD d d) = DD m m + 2 * c * DD m d + c ^ 2 * DD d d -/ ring

lemma dd_le (h : Dens m) (g : Dens d) : DD m d ≤ Mass (fun r => |m r|) * ∫ r in Ioi 0, |d r| := by
  rw [Mass, ← integral_mul_const]
  --> ⊢ DD m d ≤ ∫ (a : ℝ) in Ioi 0, a * |m a| * ∫ (r : ℝ) in Ioi 0, |d r|
  refine setIntegral_mono_on (h.int_dd g) ((h.abs.int_mul continuous_id').mul_const _) measurableSet_Ioi
    fun r (hr : 0 < r) => (le_abs_self _).trans ?_
  --> r : ℝ;  hr : 0 < r  ⊢ |r * m r * Pot d r| ≤ r * |m r| * ∫ (r : ℝ) in Ioi 0, |d r|
  rw [abs_mul, abs_mul, abs_of_pos hr]
  --> ⊢ r * |m r| * |Pot d r| ≤ r * |m r| * ∫ (r : ℝ) in Ioi 0, |d r|
  grw [g.pot_le]

lemma pot_far {a : ℝ} (h : ∀ r > a, m r = 0) : Pot m a = Mass m / a := by
  rw [Mass, Pot, ← integral_div]
  --> ⊢ ∫ (r : ℝ) in Ioi 0, r / max r a * m r = ∫ (a_1 : ℝ) in Ioi 0, a_1 * m a_1 / a
  congr 1; ext r
  --> r : ℝ  ⊢ r / max r a * m r = r * m r / a
  rcases le_or_gt r a with e | e
  --> e : r ≤ a
  · rw [max_eq_right e]; /-> ⊢ r / a * m r = r * m r / a -/ ring
  --> e : a < r
  · simp [h r e]

lemma dens_indicator (hf : Continuous f) (a b : ℝ) : Dens ((Ioc a b).indicator f) := by
  obtain ⟨C, hC⟩ := (isCompact_Icc (a := a) (b := b)).exists_bound_of_continuousOn hf.continuousOn
  --> C : ℝ;  hC : ∀ x ∈ Icc a b, ‖f x‖ ≤ C
  refine ⟨hf.measurable.indicator measurableSet_Ioc, ⟨|C|, fun r => ?_⟩, ⟨b, fun r hr => by simp [not_le.2 hr]⟩⟩
  --> r : ℝ  ⊢ |(Ioc a b).indicator f r| ≤ |C|
  by_cases h : r ∈ Ioc a b
  --> h : r ∈ Ioc a b
  · rw [indicator_of_mem h]; /-> ⊢ |f r| ≤ |C| -/ exact (hC r ⟨h.1.le, h.2⟩).trans (le_abs_self C)
  --> h : r ∉ Ioc a b
  · simp [indicator_of_notMem h]

lemma integral_mul_indicator (k f : ℝ → ℝ) {a b : ℝ} (ha : 0 ≤ a) (hb : a ≤ b) :
    ∫ r in Ioi 0, k r * (Ioc a b).indicator f r = ∫ r in a..b, k r * f r := by
  simp only [← indicator_mul_right]
  --> ⊢ ∫ (r : ℝ) in Ioi 0, (Ioc a b).indicator (fun j => k j * f j) r = ∫ (r : ℝ) in a..b, k r * f r
  rw [setIntegral_indicator measurableSet_Ioc, intervalIntegral.integral_of_le hb,
    inter_eq_right.2 (Ioc_subset_Ioi_self.trans (Ioi_subset_Ioi ha))]

/-- A charged shell, whose potential is 1 inside it. It counts the particles within `R`. -/
def shell (R : ℝ) : ℝ → ℝ := (Ioc R (R + 1)).indicator fun _ => 1

lemma dens_shell (R : ℝ) : Dens (shell R) := dens_indicator continuous_const _ _

lemma shell_pot {R : ℝ} (hR : 0 < R) (a : ℝ) : 0 ≤ Pot (shell R) a ∧ Pot (shell R) a ≤ 1 ∧
    a * Pot (shell R) a ≤ R + 1 ∧ (a ≤ R → Pot (shell R) a = 1) := by
  have le : R ≤ R + 1 := by linarith
  have b {g : ℝ → ℝ} {C} (h : ∀ r > 0, r ≤ R + 1 → |g r| ≤ C) : ∫ r in R..R + 1, g r ≤ C := by
    refine (le_abs_self _).trans ((intervalIntegral.norm_integral_le_of_norm_le_const (f := g) (C := C) ?_).trans (by simp))
    --> ⊢ ∀ x ∈ uIoc R (R + 1), ‖g x‖ ≤ C
    rw [uIoc_of_le le]
    --> ⊢ ∀ x ∈ Ioc R (R + 1), ‖g x‖ ≤ C
    exact fun r hr => h r (hR.trans hr.1) hr.2
  rw [Pot, shell, integral_mul_indicator _ _ hR.le le]
  --> ⊢ 0 ≤ ∫ (r : ℝ) in R..R + 1, r / max r a * 1 ∧ ∫ (r : ℝ) in R..R + 1, r / max r a * 1 ≤ 1 ∧ a * ∫ (r : ℝ) in R..R + 1, r / max r a * 1 ≤ R + 1 ∧ (a ≤ R → ∫ (r : ℝ) in R..R + 1, r / max r a * 1 = 1)
  simp only [mul_one]
  --> ⊢ 0 ≤ ∫ (r : ℝ) in R..R + 1, r / max r a ∧ ∫ (r : ℝ) in R..R + 1, r / max r a ≤ 1 ∧ a * ∫ (r : ℝ) in R..R + 1, r / max r a ≤ R + 1 ∧ (a ≤ R → ∫ (r : ℝ) in R..R + 1, r / max r a = 1)
  refine ⟨intervalIntegral.integral_nonneg le fun r hr => (kernel_mem (hR.trans_le hr.1) a).1,
    b fun r hr _ => kernel_abs hr a, ?_, fun h => ?_⟩
  --> ⊢ a * ∫ (r : ℝ) in R..R + 1, r / max r a ≤ R + 1
  · rcases le_or_gt a 0 with ha | ha
    --> ha : a ≤ 0
    · exact (mul_nonpos_of_nonpos_of_nonneg ha
        (intervalIntegral.integral_nonneg le fun r hr => (kernel_mem (hR.trans_le hr.1) a).1)).trans (by positivity)
    --> ha : 0 < a
    rw [← intervalIntegral.integral_const_mul]
    --> ⊢ ∫ (x : ℝ) in R..R + 1, a * (x / max x a) ≤ R + 1
    refine b fun r hr h => ?_
    --> r : ℝ;  hr : r > 0;  h : r ≤ R + 1  ⊢ |a * (r / max r a)| ≤ R + 1
    rw [mul_div_left_comm, max_comm, abs_mul, abs_of_pos hr]
    --> ⊢ r * |a / max a r| ≤ R + 1
    exact (mul_le_of_le_one_right hr.le (kernel_abs ha r)).trans h
  --> h : a ≤ R  ⊢ ∫ (r : ℝ) in R..R + 1, r / max r a = 1
  · rw [intervalIntegral.integral_congr (g := fun _ => 1)]
    --> ⊢ ∫ (x : ℝ) in R..R + 1, 1 = 1
    · simp
    --> ⊢ EqOn (fun r => r / max r a) (fun x => 1) (uIcc R (R + 1))
    rw [uIcc_of_le le]
    --> ⊢ EqOn (fun r => r / max r a) (fun x => 1) (Icc R (R + 1))
    exact fun r hr => by simp [max_eq_left (h.trans hr.1), (hR.trans_le hr.1).ne']

lemma shell_mass {R : ℝ} (hR : 0 < R) : Mass (shell R) = R + 1 / 2 := by
  rw [Mass, shell, integral_mul_indicator _ _ hR.le (by linarith)]
  --> ⊢ ∫ (r : ℝ) in R..R + 1, r * 1 = R + 1 / 2
  simp; /-> ⊢ ((R + 1) ^ 2 - R ^ 2) / 2 = R + 2⁻¹ -/ ring

lemma shell_self {R : ℝ} (hR : 0 < R) : DD (shell R) (shell R) ≤ R + 1 / 2 := by
  rw [← shell_mass hR]
  --> ⊢ DD (shell R) (shell R) ≤ Mass (shell R)
  refine setIntegral_mono_on ((dens_shell R).int_dd (dens_shell R)) ((dens_shell R).int_mul continuous_id')
    measurableSet_Ioi fun r (hr : 0 < r) => mul_le_of_le_one_right ?_ (shell_pot hR r).2.1
  --> r : ℝ;  hr : 0 < r  ⊢ 0 ≤ r * shell R r
  exact mul_nonneg hr.le (indicator_nonneg (by simp) _)

lemma shell_cross {R : ℝ} (hR : 0 < R) (h : ∀ r > R, m r = 0) : DD m (shell R) = Mass m := by
  unfold DD Mass
  --> ⊢ ∫ (r : ℝ) in Ioi 0, r * m r * Pot (shell R) r = ∫ (r : ℝ) in Ioi 0, r * m r
  congr 1; ext r
  --> r : ℝ  ⊢ r * m r * Pot (shell R) r = r * m r
  rcases le_or_gt r R with e | e
  --> e : r ≤ R
  · rw [(shell_pot hR r).2.2.2 e, mul_one]
  --> e : R < r
  · simp [h r e]

/-! ## The Hartree upper bound -/

def dens (f : ℝ → ℝ) (r : ℝ) : ℝ := r * f r ^ 2
def Kin (f : ℝ → ℝ) : ℝ := ∫ r in Ioi 0, r ^ 2 / 2 * deriv f r ^ 2
def Hartree (f : ℝ → ℝ) : ℝ := Kin f - (∫ r in Ioi 0, dens f r) + DD (dens f) (dens f) / 2

lemma Test.dens (h : Test f) : Dens (dens f) := by
  have c : Continuous (Bos.dens f) := continuous_id.mul (h.1.continuous.pow 2)
  have s : HasCompactSupport (Bos.dens f) := h.supp_sq.mul_left
  obtain ⟨C, hC⟩ := s.isCompact.bddAbove
  --> C : ℝ;  hC : C ∈ upperBounds (tsupport (Bos.dens f))
  exact ⟨c.measurable, s.exists_bound_of_continuous c, C, fun r hr =>
    image_eq_zero_of_notMem_tsupport fun e => (hC e).not_gt hr⟩

lemma Test.int_radial (h : Test f) : IntegrableOn (fun r => r ^ 2 / 2 * deriv f r ^ 2) (Ioi 0) :=
  (Test.int_pot ⟨(contDiff_infty_iff_deriv.1 h.1).2, h.2.deriv⟩ (Continuous.locallyIntegrable (by fun_prop))).integrableOn

lemma kin1_sq {F : ℝ → ℝ} {F' : ℝ} {y : Space} (h : HasDerivAt F F' (‖y‖ ^ 2)) :
    kin1 (fun y => F (‖y‖ ^ 2)) y = 2 * F' ^ 2 * ‖y‖ ^ 2 := by
  have : HasFDerivAt (fun y => F (‖y‖ ^ 2)) _ y := h.comp_hasFDerivAt y (hasStrictFDerivAt_norm_sq y).hasFDerivAt
  --> this : HasFDerivAt (fun y => F (‖y‖ ^ 2)) (F' • 2 • (innerSL ℝ) y) y
  rw [kin1, this.fderiv]
  --> ⊢ ∑ k, (F' • 2 • (innerSL ℝ) y) (EuclideanSpace.single k 1) ^ 2 / 2 = 2 * F' ^ 2 * ‖y‖ ^ 2
  simp [EuclideanSpace.real_norm_sq_eq, Fin.sum_univ_three, EuclideanSpace.inner_single_right]
  --> ⊢ (F' * (2 * y.ofLp 0)) ^ 2 / 2 + (F' * (2 * y.ofLp 1)) ^ 2 / 2 + (F' * (2 * y.ofLp 2)) ^ 2 / 2 = 2 * F' ^ 2 * (y.ofLp 0 ^ 2 + y.ofLp 1 ^ 2 + y.ofLp 2 ^ 2)
  ring

lemma hartree_upper (h : Test f) {a : ℝ} (ha : 0 < a) (h0 : ∀ r < a, f r = 0) {N : ℕ} {l E : ℝ} (hl : 0 < l)
    (hN : 0 < N) (hm : Mass (dens f) = l * N) (hE : Low N l E) : l * E ≤ Hartree f := by
  obtain ⟨c, hc⟩ : ∃ c : ℝ, c ^ 2 = (4 * π * l * N)⁻¹ := ⟨_, sq_sqrt (by positivity)⟩
  have ht : Test fun y : Space => f ‖y‖ := by
    refine ⟨contDiff_iff_contDiffAt.2 fun y => ?_, ?_⟩
    --> y : Space  ⊢ ContDiffAt ℝ (↑⊤) (fun y => f ‖y‖) y
    · rcases eq_or_ne y 0 with rfl | hy
      --> ⊢ ContDiffAt ℝ (↑⊤) (fun y => f ‖y‖) 0
      · refine (contDiffAt_const (c := 0)).congr_of_eventuallyEq ?_
        --> ⊢ (fun y => f ‖y‖) =ᶠ[𝓝 0] fun x => 0
        filter_upwards [Metric.ball_mem_nhds 0 ha] with y hy using h0 _ (by simpa using hy)
      --> hy : y ≠ 0
      · exact h.1.contDiffAt.comp y (contDiffAt_norm ℝ hy)
    --> ⊢ HasCompactSupport fun y => f ‖y‖
    · obtain ⟨C, hC⟩ := h.2.isCompact.bddAbove
      --> C : ℝ;  hC : C ∈ upperBounds (tsupport f)
      exact .intro (isCompact_closedBall 0 C) fun y hy =>
        image_eq_zero_of_notMem_tsupport (f := f) fun e => hy (by simpa using hC e)
  have e1 : ∫ y : Space, (c * f ‖y‖) ^ 2 = (l * N)⁻¹ * Mass (dens f) := by
    rw [integral_radial fun r => (c * f r) ^ 2, Mass, ← integral_const_mul, ← integral_const_mul]
    --> ⊢ ∫ (a : ℝ) in Ioi 0, 4 * π * (a ^ 2 * (c * f a) ^ 2) = ∫ (a : ℝ) in Ioi 0, (l * ↑N)⁻¹ * (a * dens f a)
    congr 1; ext r; rw [mul_pow, hc, dens]; /-> r : ℝ  ⊢ 4 * π * (r ^ 2 * ((4 * π * l * ↑N)⁻¹ * f r ^ 2)) = (l * ↑N)⁻¹ * (r * (r * f r ^ 2)) -/ field_simp
  have e2 : ∫ y : Space, (kin1 (fun y => c * f ‖y‖) y - ‖y‖⁻¹ * (c * f ‖y‖) ^ 2) =
      (l * N)⁻¹ * (Kin f - ∫ r in Ioi 0, dens f r) := by
    refine (integral_congr_ae ?_).trans ((integral_radial fun r => c ^ 2 * (deriv f r ^ 2 / 2 - f r ^ 2 / r)).trans ?_)
    --> ⊢ (fun y => …) =ᵐ[volume] fun a => c ^ 2 * (deriv f ‖a‖ ^ 2 / 2 - f ‖a‖ ^ 2 / ‖a‖)
    · filter_upwards [Measure.ae_ne volume 0] with y hy
      --> y : Space;  hy : y ≠ 0
      --> ⊢ kin1 (fun y => c * f ‖y‖) y - ‖y‖⁻¹ * (c * f ‖y‖) ^ 2 = c ^ 2 * (deriv f ‖y‖ ^ 2 / 2 - f ‖y‖ ^ 2 / ‖y‖)
      have := kin1_sq (y := y) (((h.diff _).hasDerivAt.comp _ (hasDerivAt_sqrt (by positivity))).const_mul c)
      --> this : kin1 (fun y => c * (f ∘ fun x => √x) (‖y‖ ^ 2)) y = 2 * (c * (deriv f √(‖y‖ ^ 2) * (1 / (2 * √(‖y‖ ^ 2))))) ^ 2 * ‖y‖ ^ 2
      simp only [Function.comp_apply, sqrt_sq (norm_nonneg _)] at this
      --> this : kin1 (fun y => c * f ‖y‖) y = 2 * (c * (deriv f ‖y‖ * (1 / (2 * ‖y‖)))) ^ 2 * ‖y‖ ^ 2
      rw [this]; /-> ⊢ 2 * (c * (deriv f ‖y‖ * (1 / (2 * ‖y‖)))) ^ 2 * ‖y‖ ^ 2 - ‖y‖⁻¹ * (c * f ‖y‖) ^ 2 = … -/ field_simp
    --> ⊢ 4 * π * ∫ (r : ℝ) in Ioi 0, r ^ 2 * (c ^ 2 * (deriv f r ^ 2 / 2 - f r ^ 2 / r)) = …
    · rw [Kin, ← integral_sub h.int_radial h.dens.int, ← integral_const_mul, ← integral_const_mul]
      --> ⊢ ∫ (a : ℝ) in Ioi 0, 4 * π * (a ^ 2 * (c ^ 2 * (deriv f a ^ 2 / 2 - f a ^ 2 / a))) = ∫ (a : ℝ) in Ioi 0, (l * ↑N)⁻¹ * (a ^ 2 / 2 * deriv f a ^ 2 - dens f a)
      refine setIntegral_congr_fun measurableSet_Ioi fun r (hr : 0 < r) => ?_
      --> r : ℝ;  hr : 0 < r
      --> ⊢ 4 * π * (r ^ 2 * (c ^ 2 * (deriv f r ^ 2 / 2 - f r ^ 2 / r))) = (l * ↑N)⁻¹ * (r ^ 2 / 2 * deriv f r ^ 2 - dens f r)
      simp only [hc, dens]; /-> ⊢ 4 * π * (r ^ 2 * ((4 * π * l * ↑N)⁻¹ * (deriv f r ^ 2 / 2 - f r ^ 2 / r))) = (l * ↑N)⁻¹ * (r ^ 2 / 2 * deriv f r ^ 2 - r * f r ^ 2) -/ field_simp
  have e3 : ∀ᵐ y : Space, (c * f ‖y‖) ^ 2 = (l * N)⁻¹ * sig (dens f) y := by
    filter_upwards [Measure.ae_ne volume 0] with y hy
    --> y : Space;  hy : y ≠ 0
    rw [mul_pow, hc, sig, dens]; /-> ⊢ (4 * π * l * ↑N)⁻¹ * f ‖y‖ ^ 2 = (l * ↑N)⁻¹ * (‖y‖ * f ‖y‖ ^ 2 / (4 * π * ‖y‖)) -/ field_simp
  have e4 (y : Space) : ∫ z : Space, ‖z - y‖⁻¹ * (c * f ‖z‖) ^ 2 = (l * N)⁻¹ * ∫ z, ‖z - y‖⁻¹ * sig (dens f) z := by
    rw [← integral_const_mul]
    --> ⊢ ∫ (z : Space), ‖z - y‖⁻¹ * (c * f ‖z‖) ^ 2 = ∫ (a : Space), (l * ↑N)⁻¹ * (‖a - y‖⁻¹ * sig (dens f) a)
    exact integral_congr_ae (e3.mono fun z hz => by simp only [hz]; /-> z : Space;  hz : (c * f ‖z‖) ^ 2 = (l * ↑N)⁻¹ * sig (dens f) z  ⊢ ‖z - y‖⁻¹ * ((l * ↑N)⁻¹ * sig (dens f) z) = (l * ↑N)⁻¹ * (‖z - y‖⁻¹ * sig (dens f) z) -/ ring)
  have e5 : ∫ y : Space, (c * f ‖y‖) ^ 2 * ∫ z : Space, ‖z - y‖⁻¹ * (c * f ‖z‖) ^ 2 = (l * N)⁻¹ ^ 2 * DD (dens f) (dens f) := by
    rw [← h.dens.newton2, ← integral_const_mul]
    --> ⊢ … = ∫ (a : Space), (l * ↑N)⁻¹ ^ 2 * (sig (dens f) a * ∫ (y : Space), ‖y - a‖⁻¹ * sig (dens f) y)
    exact integral_congr_ae (e3.mono fun z hz => by simp only [e4, hz]; /-> z : Space;  hz : (c * f ‖z‖) ^ 2 = (l * ↑N)⁻¹ * sig (dens f) z  ⊢ (l * ↑N)⁻¹ * sig (dens f) z * ((l * ↑N)⁻¹ * ∫ (z_1 : Space), ‖z_1 - z‖⁻¹ * sig (dens f) z_1) = (l * ↑N)⁻¹ ^ 2 * (sig (dens f) z * ∫ (z_1 : Space), ‖z_1 - z‖⁻¹ * sig (dens f) z_1) -/ ring)
  have := low_le_product hl.le hE (ht.mul (contDiff_const (c := c))) (by rw [e1, hm]; /-> ⊢ (l * ↑N)⁻¹ * (l * ↑N) = 1 -/ field_simp)
  --> this : E ≤ (↑N * ∫ (y : Space), kin1 (fun x => c * f ‖x‖) y - ‖y‖⁻¹ * (c * f ‖y‖) ^ 2) + l / 2 * ↑N ^ 2 * ∫ (y : Space), (c * f ‖y‖) ^ 2 * ∫ (z : Space), ‖z - y‖⁻¹ * (c * f ‖z‖) ^ 2
  rw [e2, e5] at this
  --> this : E ≤ ↑N * ((l * ↑N)⁻¹ * (Kin f - ∫ (r : ℝ) in Ioi 0, dens f r)) + l / 2 * ↑N ^ 2 * ((l * ↑N)⁻¹ ^ 2 * DD (dens f) (dens f))
  refine (mul_le_mul_of_nonneg_left this hl.le).trans_eq ?_
  --> ⊢ l * (↑N * ((l * ↑N)⁻¹ * (Kin f - ∫ (r : ℝ) in Ioi 0, dens f r)) + l / 2 * ↑N ^ 2 * ((l * ↑N)⁻¹ ^ 2 * DD (dens f) (dens f))) = Hartree f
  rw [Hartree]; /-> ⊢ … = (Kin f - ∫ (r : ℝ) in Ioi 0, dens f r) + DD (dens f) (dens f) / 2 -/ field_simp

/-- Surplus particles can be put far away at no cost. -/
lemma hartree_upper' (h : Test f) {a : ℝ} (ha : 0 < a) (h0 : ∀ r < a, f r = 0) {N : ℕ} {l E : ℝ} (hl : 0 < l)
    (hN : 0 < N) (hm : Mass (dens f) ≤ l * N) (hE : Low N l E) : l * E ≤ Hartree f := by
  obtain ⟨b, hb, b0, bm⟩ : ∃ b : ℝ → ℝ, Test b ∧ (∀ r < 1, b r = 0) ∧ Mass (dens b) = l * N - Mass (dens f) := by
    let B : ContDiffBump (3 : ℝ) := ⟨1, 2, one_pos, one_lt_two⟩
    have hB : Test B := ⟨B.contDiff, B.hasCompactSupport⟩
    have z (r) (hr : r < 1) : B r = 0 := B.zero_of_le_dist (show 2 ≤ |r - 3| from le_abs.2 (.inr (by linarith)))
    have p : 0 < Mass (dens B) := by
      rw [Mass, setIntegral_eq_integral_of_forall_compl_eq_zero fun r hr => by
        --> r : ℝ;  hr : r ∉ Ioi 0  ⊢ r * dens (↑B) r = 0
        simp [dens, z r ((not_lt.1 hr).trans_lt one_pos)]]
      --> ⊢ 0 < ∫ (x : ℝ), x * dens (↑B) x
      have := B.continuous
      --> this : Continuous ↑B
      simp only [dens, ← mul_assoc]
      --> ⊢ 0 < ∫ (x : ℝ), x * x * ↑B x ^ 2
      refine Continuous.integral_pos_of_hasCompactSupport_nonneg_nonzero (x := 3) (by fun_prop) hB.supp_sq.mul_left
        (fun r => mul_nonneg (mul_self_nonneg r) (sq_nonneg _)) ?_
      --> ⊢ 3 * 3 * ↑B 3 ^ 2 ≠ 0
      simp [B.one_of_mem_closedBall (Metric.mem_closedBall_self B.rIn_pos.le)]
    obtain ⟨c, hc⟩ : ∃ c : ℝ, c ^ 2 = (l * N - Mass (dens f)) / Mass (dens B) :=
      ⟨_, sq_sqrt (div_nonneg (by linarith) p.le)⟩
    refine ⟨_, hB.mul (contDiff_const (c := c)), fun r hr => by simp [z r hr], ?_⟩
    --> ⊢ Mass (dens fun x => c * ↑B x) = l * ↑N - Mass (dens f)
    rw [← (eq_div_iff p.ne').1 hc, Mass, Mass, ← integral_const_mul]
    --> ⊢ ∫ (r : ℝ) in Ioi 0, r * dens (fun x => c * ↑B x) r = ∫ (a : ℝ) in Ioi 0, c ^ 2 * (a * dens (↑B) a)
    congr 1; ext r; simp only [dens]; /-> r : ℝ  ⊢ r * (r * (c * ↑B r) ^ 2) = c ^ 2 * (r * (r * ↑B r ^ 2)) -/ ring
  obtain ⟨C, hC⟩ := h.2.isCompact.bddAbove
  --> C : ℝ;  hC : C ∈ upperBounds (tsupport f)
  let err (s : ℝ) := Hartree f + s ^ 4 * Kin b + (Mass (dens f) + Mass (dens b) / 2) * (s ^ 2 * ∫ r in Ioi 0, |dens b r|)
  have lim : Tendsto err (𝓝[>] 0) (𝓝 (Hartree f)) :=
    tendsto_nhdsWithin_of_tendsto_nhds (Continuous.tendsto' (by fun_prop) _ _ (by simp [err]))
  have small : ∀ᶠ s : ℝ in 𝓝[>] 0, s ^ 2 * max C a < 1 := nhdsWithin_le_nhds <|
    (Continuous.tendsto' (f := fun s : ℝ => s ^ 2 * max C a) (by fun_prop) 0 0 (by simp)).eventually_lt_const one_pos
  refine ge_of_tendsto lim ?_
  --> ⊢ ∀ᶠ (c : ℝ) in 𝓝[>] 0, l * E ≤ err c
  filter_upwards [small, self_mem_nhdsWithin] with s s1 (hs : 0 < s)
  --> s : ℝ;  s1 : s ^ 2 * max C a < 1;  hs : 0 < s  ⊢ l * E ≤ err s
  have hw : Test fun r => s ^ 3 * b (s ^ 2 * r) :=
    Test.mul ⟨hb.1.comp (by fun_prop), hb.2.comp_smul (pow_pos hs 2).ne'⟩ contDiff_const
  set w := fun r => s ^ 3 * b (s ^ 2 * r) with ew
  have w0 (r) (hr : r ≤ max C a) : w =ᶠ[𝓝 r] 0 := by
    filter_upwards [((continuous_const_mul (s ^ 2)).tendsto r).eventually_lt_const (u := 1) (by nlinarith)] with x hx
    --> x : ℝ;  hx : s ^ 2 * x < 1  ⊢ w x = 0 x
    simp [w, b0 _ hx]
  have disj (r) : f r * w r = 0 ∧ deriv f r * deriv w r = 0 := by
    by_cases e : r ∈ tsupport f
    --> e : r ∈ tsupport f
    · have := w0 r (le_max_of_le_left (hC e))
      --> this : w =ᶠ[𝓝 r] 0
      simp [this.eq_of_nhds, this.deriv_eq]
    --> e : r ∉ tsupport f
    · have := notMem_tsupport_iff_eventuallyEq.1 e
      --> this : f =ᶠ[𝓝 r] 0
      simp [this.eq_of_nhds, this.deriv_eq]
  have sc {F G : ℝ → ℝ} (c : ℝ) (e : ∀ r, F r = c * s ^ 2 * G (s ^ 2 * r)) : ∫ r in Ioi 0, F r = c * ∫ r in Ioi 0, G r := by
    simp only [e, integral_const_mul, integral_comp_mul_left_Ioi G 0 (pow_pos hs 2), mul_zero, smul_eq_mul]
    --> ⊢ c * s ^ 2 * ((s ^ 2)⁻¹ * ∫ (x : ℝ) in Ioi 0, G x) = c * ∫ (x : ℝ) in Ioi 0, G x
    field_simp
  have w1 : Mass (dens w) = 1 * Mass (dens b) := sc _ fun r => by simp only [dens, w]; /-> r : ℝ  ⊢ r * (r * (s ^ 3 * b (s ^ 2 * r)) ^ 2) = 1 * s ^ 2 * (s ^ 2 * r * (s ^ 2 * r * b (s ^ 2 * r) ^ 2)) -/ ring
  have w2 : ∫ r in Ioi 0, |dens w r| = s ^ 2 * ∫ r in Ioi 0, |dens b r| := sc _ fun r => by
    --> r : ℝ  ⊢ |dens w r| = s ^ 2 * s ^ 2 * |dens b (s ^ 2 * r)|
    simp only [dens, w, abs_mul, abs_sq]; /-> ⊢ |r| * (s ^ 3 * b (s ^ 2 * r)) ^ 2 = s ^ 2 * s ^ 2 * (s ^ 2 * |r| * b (s ^ 2 * r) ^ 2) -/ ring
  have w3 : Kin w = s ^ 4 * Kin b := sc _ fun r => by
    --> r : ℝ  ⊢ r ^ 2 / 2 * deriv w r ^ 2 = s ^ 4 * s ^ 2 * ((s ^ 2 * r) ^ 2 / 2 * deriv b (s ^ 2 * r) ^ 2)
    simp only [w, deriv_const_mul_field', deriv_comp_mul_left, smul_eq_mul]; /-> ⊢ r ^ 2 / 2 * (s ^ 3 * (s ^ 2 * deriv b (s ^ 2 * r))) ^ 2 = … -/ ring
  have e1 : dens (f + w) = fun r => dens f r + 1 * dens w r := by
    ext r; simp only [dens, Pi.add_apply]; /-> r : ℝ  ⊢ r * (f r + w r) ^ 2 = r * f r ^ 2 + 1 * (r * w r ^ 2) -/ linear_combination 2 * r * (disj r).1
  have e2 : Kin (f + w) = Kin f + Kin w := by
    rw [Kin, Kin, Kin, ← integral_add h.int_radial hw.int_radial]
    --> ⊢ ∫ (r : ℝ) in Ioi 0, r ^ 2 / 2 * deriv (f + w) r ^ 2 = ∫ (a : ℝ) in Ioi 0, a ^ 2 / 2 * deriv f a ^ 2 + a ^ 2 / 2 * deriv w a ^ 2
    congr 1; ext r; rw [deriv_add (h.diff r) (hw.diff r)]; /-> r : ℝ  ⊢ r ^ 2 / 2 * (deriv f r + deriv w r) ^ 2 = r ^ 2 / 2 * deriv f r ^ 2 + r ^ 2 / 2 * deriv w r ^ 2 -/ linear_combination r ^ 2 * (disj r).2
  have hfw : Test (f + w) := ⟨h.1.add hw.1, h.2.add hw.2⟩
  have e3 : ∫ r in Ioi 0, dens f r ≤ ∫ r in Ioi 0, dens (f + w) r :=
    setIntegral_mono_on h.dens.int hfw.dens.int measurableSet_Ioi fun r (hr : 0 < r) => by
      --> r : ℝ;  hr : 0 < r  ⊢ dens f r ≤ dens (f + w) r
      rw [e1]; /-> ⊢ dens f r ≤ (fun r => dens f r + 1 * dens w r) r -/ exact le_add_of_nonneg_right (by unfold dens; /-> ⊢ 0 ≤ 1 * (r * w r ^ 2) -/ positivity)
  have ma (g : ℝ → ℝ) : Mass (fun r => |dens g r|) = Mass (dens g) :=
    setIntegral_congr_fun measurableSet_Ioi fun r (hr : 0 < r) => by simp [dens, abs_of_pos hr]
  have d1 := dd_le h.dens hw.dens
  --> d1 : DD (dens f) (dens w) ≤ (Mass fun r => |dens f r|) * ∫ (r : ℝ) in Ioi 0, |dens w r|
  have d2 := dd_le hw.dens hw.dens
  --> d2 : DD (dens w) (dens w) ≤ (Mass fun r => |dens w r|) * ∫ (r : ℝ) in Ioi 0, |dens w r|
  rw [ma, w2] at d1 d2
  --> d1 : DD (dens f) (dens w) ≤ Mass (dens f) * (s ^ 2 * ∫ (r : ℝ) in Ioi 0, |dens b r|)
  --> d2 : DD (dens w) (dens w) ≤ Mass (dens w) * (s ^ 2 * ∫ (r : ℝ) in Ioi 0, |dens b r|)
  have d3 := dd_comb h.dens hw.dens 1
  --> d3 : (DD (fun r => dens f r + 1 * dens w r) fun r => dens f r + 1 * dens w r) = DD (dens f) (dens f) + 2 * 1 * DD (dens f) (dens w) + 1 ^ 2 * DD (dens w) (dens w)
  rw [← e1] at d3
  --> d3 : DD (dens (f + w)) (dens (f + w)) = …
  rw [w1] at d2
  --> d2 : DD (dens w) (dens w) ≤ 1 * Mass (dens b) * (s ^ 2 * ∫ (r : ℝ) in Ioi 0, |dens b r|)
  refine (hartree_upper hfw ha (fun r hr => ?_) hl hN ?_ hE).trans ?_
  --> r : ℝ;  hr : r < a  ⊢ (f + w) r = 0
  · simp [h0 r hr, (w0 r (le_max_of_le_right hr.le)).eq_of_nhds]
  --> ⊢ Mass (dens (f + w)) = l * ↑N
  · rw [e1, mass_comb h.dens hw.dens]; /-> ⊢ Mass (dens f) + 1 * Mass (dens w) = l * ↑N -/ linarith
  --> ⊢ Hartree (f + w) ≤ err s
  · simp only [err, Hartree]; /-> ⊢ (Kin (f + w) - ∫ (r : ℝ) in Ioi 0, dens (f + w) r) + DD (dens (f + w)) (dens (f + w)) / 2 ≤ (Kin f - ∫ (r : ℝ) in Ioi 0, dens f r) + DD (dens f) (dens f) / 2 + s ^ 4 * Kin b + (Mass (dens f) + Mass (dens b) / 2) * (s ^ 2 * ∫ (r : ℝ) in Ioi 0, |dens b r|) -/ linarith

end Bos
end

/-! ## From an approximate solution of the Hartree equation to matching energy bounds

The bounds differ by the square of the error in the equation. -/

noncomputable section
namespace Bos
open MeasureTheory Set Real Filter Topology

/-- `u` solves the critical Hartree equation to within `ε`, and sees the potential `W r / r`. -/
structure Approx (t ε R : ℝ) (u u1 u2 W W1 W2 : ℝ → ℝ) : Prop where
  R0 : 4 ≤ R
  R1 : R ≤ 1e9
  su : ContDiff ℝ (⊤ : ℕ∞) u
  du : ∀ r, HasDerivAt u (u1 r) r
  du1 : ∀ r, HasDerivAt u1 (u2 r) r
  dW : ∀ r, HasDerivAt W (W1 r) r
  dW1 : ∀ r, HasDerivAt W1 (W2 r) r
  cW2 : Continuous W2
  nucleus : W 0 = -1
  wave : ∀ r ∈ Icc 0 R, |r * W r * u r - r * u1 r - r ^ 2 * u2 r / 2| ≤ ε
  poisson : ∀ r ∈ Icc 0 R, |r * (dens u r + W2 r)| ≤ ε
  chem : |W1 R| ≤ ε
  mass : |1 + W R - t| ≤ ε
  bdd : ∀ r ∈ Icc 0 R, |u r| ≤ 2000 ∧ |r * u r| ≤ 2000
  tail : ∀ r ∈ Icc (R - 1) R, |r * u r| ≤ ε ∧ |r ^ 2 * u1 r| ≤ ε
  repel : ∃ c ∈ Icc 0 3.3, 0.04 ≤ W c

/-- The mean field of `m` just fails to bind, and `-DD m m / 2` is the least Hartree energy to within `ε ^ 2`. -/
structure Cert (t ε : ℝ) (m : ℝ → ℝ) : Prop where
  dens : Dens m
  supp : ∀ r > 2e9, m r = 0
  pos : Pos1 fun y => Pot m ‖y‖ - ‖y‖⁻¹
  mass : |Mass m - t| ≤ ε
  upper : ∀ (N : ℕ) (l E : ℝ), 0 < l → t + ε ≤ l * N → Low N l E → l * E ≤ -DD m m / 2 + ε ^ 2

lemma smooth_step : ∃ S' : ℝ → ℝ, ∀ x, HasDerivAt smoothTransition (S' x) x ∧ S' x ^ 2 ≤ 400 ∧ (x ≤ 0 ∨ 1 ≤ x → S' x = 0) := by
  obtain ⟨e, d, b, z⟩ : ∃ e : ℝ → ℝ, (∀ x, HasDerivAt expNegInvGlue (e x) x) ∧ (∀ x, 0 ≤ e x ∧ e x ≤ 2) ∧ ∀ x ≤ 0, e x = 0 := by
    refine ⟨fun x => x⁻¹ ^ 2 * expNegInvGlue x, fun x => by simpa using expNegInvGlue.hasDerivAt_polynomial_eval_inv_mul 1 x,
      fun x => ⟨mul_nonneg (sq_nonneg _) (expNegInvGlue.nonneg x), ?_⟩, fun x hx => by simp [hx]⟩
    --> x : ℝ  ⊢ (fun x => x⁻¹ ^ 2 * expNegInvGlue x) x ≤ 2
    simp only [expNegInvGlue]
    --> ⊢ (x⁻¹ ^ 2 * if x ≤ 0 then 0 else rexp (-x⁻¹)) ≤ 2
    split_ifs with h
    --> h : x ≤ 0  ⊢ x⁻¹ ^ 2 * 0 ≤ 2
    · simp
    --> h : ¬x ≤ 0  ⊢ x⁻¹ ^ 2 * rexp (-x⁻¹) ≤ 2
    have h1 := (inv_pos.2 (not_le.1 h)).le
    --> h1 : 0 ≤ x⁻¹
    rw [exp_neg, mul_inv_le_iff₀ (exp_pos _)]
    --> ⊢ x⁻¹ ^ 2 ≤ 2 * rexp x⁻¹
    linarith [quadratic_le_exp_of_nonneg h1]
  have lo (x : ℝ) (hx : 1 / 2 ≤ x) : 1 / 9 ≤ expNegInvGlue x := by
    rw [expNegInvGlue, if_neg (by linarith), exp_neg, one_div]
    --> ⊢ 9⁻¹ ≤ (rexp x⁻¹)⁻¹
    have : x⁻¹ ≤ 1 + 1 := inv_le_of_inv_le₀ (by norm_num) (by linarith)
    gcongr
    --> ⊢ rexp x⁻¹ ≤ 9
    grw [this, exp_add]
    --> ⊢ rexp 1 * rexp 1 ≤ 9
    nlinarith [exp_one_lt_three, exp_pos 1]
  refine ⟨fun x => (e x * expNegInvGlue (1 - x) + expNegInvGlue x * e (1 - x)) / (expNegInvGlue x + expNegInvGlue (1 - x)) ^ 2,
    fun x => ⟨?_, ?_, ?_⟩⟩
  --> x : ℝ
  --> ⊢ HasDerivAt smoothTransition ((fun x => (e x * expNegInvGlue (1 - x) + expNegInvGlue x * e (1 - x)) / (expNegInvGlue x + expNegInvGlue (1 - x)) ^ 2) x) x
  · refine ((d x).fun_div ((d x).fun_add ((d (1 - x)).comp_const_sub 1 x)) (smoothTransition.pos_denom x).ne').congr_deriv ?_
    --> ⊢ (e x * … - expNegInvGlue x * (e x + -e (1 - x))) / (expNegInvGlue x + expNegInvGlue (1 - x)) ^ 2 = (fun x => (e x * expNegInvGlue (1 - x) + expNegInvGlue x * e (1 - x)) / (expNegInvGlue x + expNegInvGlue (1 - x)) ^ 2) x
    ring
  --> x : ℝ
  --> ⊢ (fun x => (e x * expNegInvGlue (1 - x) + expNegInvGlue x * e (1 - x)) / (expNegInvGlue x + expNegInvGlue (1 - x)) ^ 2) x ^ 2 ≤ 400
  · have p := expNegInvGlue.nonneg x
    --> p : 0 ≤ expNegInvGlue x
    have q := expNegInvGlue.nonneg (1 - x)
    --> q : 0 ≤ expNegInvGlue (1 - x)
    have : 1 / 9 ≤ expNegInvGlue x + expNegInvGlue (1 - x) := by
      rcases le_total (1 / 2) x with h | h
      --> h : 1 / 2 ≤ x
      · linarith [lo x h]
      --> h : x ≤ 1 / 2
      · linarith [lo (1 - x) (by linarith)]
    obtain ⟨b1, b2⟩ := b x
    --> b1 : 0 ≤ e x;  b2 : e x ≤ 2
    obtain ⟨b3, b4⟩ := b (1 - x)
    --> b3 : 0 ≤ e (1 - x);  b4 : e (1 - x) ≤ 2
    refine (pow_le_pow_left₀ (b := 20) (by positivity) ?_ 2).trans (by norm_num)
    --> ⊢ (fun x => (e x * expNegInvGlue (1 - x) + expNegInvGlue x * e (1 - x)) / (expNegInvGlue x + expNegInvGlue (1 - x)) ^ 2) x ≤ 20
    rw [div_le_iff₀ (by positivity)]
    --> ⊢ e x * expNegInvGlue (1 - x) + expNegInvGlue x * e (1 - x) ≤ 20 * (expNegInvGlue x + expNegInvGlue (1 - x)) ^ 2
    nlinarith
  --> x : ℝ
  --> ⊢ x ≤ 0 ∨ 1 ≤ x → (fun x => (e x * expNegInvGlue (1 - x) + expNegInvGlue x * e (1 - x)) / (expNegInvGlue x + expNegInvGlue (1 - x)) ^ 2) x = 0
  · rintro (h | h)
    --> h : x ≤ 0
    · simp [z x h, h]
    --> h : 1 ≤ x
    · simp [z (1 - x) (by linarith), h]

lemma integral_le_steps {F : ℝ → ℝ} {a b A B : ℝ} (ha : 0 ≤ a) (hb : 0 ≤ b) (hA : 0 ≤ A) (hB : 0 ≤ B)
    (h1 : ∀ r ∈ Ioc 0 b, F r ≤ (if r ≤ a then A else 0) + B) (h2 : ∀ r > b, F r = 0) : ∫ r in Ioi 0, F r ≤ a * A + b * B := by
  by_cases hi : Integrable F (volume.restrict (Ioi 0))
  swap; /-> hi : ¬Integrable F (volume.restrict (Ioi 0)) -/ · rw [integral_undef hi]; /-> ⊢ 0 ≤ a * A + b * B -/ positivity
  --> hi : Integrable F (volume.restrict (Ioi 0))
  have i (a A : ℝ) := (dens_indicator (continuous_const (y := A)) 0 a).int
  --> i : ∀ (a A : ℝ), IntegrableOn ((Ioc 0 a).indicator fun x => A) (Ioi 0) volume
  have e {a} (ha : 0 ≤ a) (A : ℝ) : ∫ r in Ioi 0, (Ioc 0 a).indicator (fun _ => A) r = a * A := by
    simpa using integral_mul_indicator 1 (fun _ => A) le_rfl ha
  --> e : ∀ {a : ℝ}, 0 ≤ a → ∀ (A : ℝ), ∫ (r : ℝ) in Ioi 0, (Ioc 0 a).indicator (fun x => A) r = a * A
  rw [← e ha, ← e hb, ← integral_add (i a A) (i b B)]
  --> ⊢ ∫ (r : ℝ) in Ioi 0, F r ≤ ∫ (a_1 : ℝ) in Ioi 0, (Ioc 0 a).indicator (fun x => A) a_1 + (Ioc 0 b).indicator (fun x => B) a_1
  refine setIntegral_mono_on hi ((i a A).add (i b B)) measurableSet_Ioi fun r (hr : 0 < r) => ?_
  --> r : ℝ;  hr : 0 < r  ⊢ F r ≤ (Ioc 0 a).indicator (fun x => A) r + (Ioc 0 b).indicator (fun x => B) r
  simp only [indicator_apply, mem_Ioc, hr, true_and]
  --> ⊢ F r ≤ (if r ≤ a then A else 0) + if r ≤ b then B else 0
  rcases le_or_gt r b with h | h
  --> h : r ≤ b
  · simpa [h] using h1 r ⟨hr, h⟩
  --> h : b < r
  · rw [h2 r h]; /-> ⊢ 0 ≤ (if r ≤ a then A else 0) + if r ≤ b then B else 0 -/ positivity

variable {t ε R : ℝ} {u u1 u2 W W1 W2 f f' : ℝ → ℝ}

/-- Crude bounds on the potential. -/
def Shape (R : ℝ) (W : ℝ → ℝ) : Prop := ∀ r ∈ Icc 0 R, 0.31 * min r 3.3 - 1.001 ≤ W r ∧ W r ≤ 1

/-- The spectral gap: a node at `r = 1.8` costs energy. -/
lemma gap (R0 : 4 ≤ R) (cW : Continuous W) (hW : Shape R W) (d : ∀ r, HasDerivAt f (f' r) r) (cf : Continuous f')
    (node : f 1.8 = 0) : 0.001 * f R ^ 2 ≤ ∫ r in 0..R, (ray W f f' r - 0.001 * f r ^ 2) := by
  have low {r : ℝ} (r0 : 0 ≤ r) (r1 : r ≤ 3.3) : r * (0.31 * r - 1.001) ≤ r * W r := by
    simpa only [min_eq_left r1] using mul_le_mul_of_nonneg_left (hW r ⟨r0, by linarith⟩).1 r0
  have b1 := barta cW d cf 0.001 0 1.8 (by norm_num) (fun r hr => (((hasDerivAt_id' r).const_mul 0.52).const_sub (-0.04)).fun_sub
    ((hasDerivAt_id' r).fun_div ((hasDerivAt_id' r).const_sub 1.85) (by linarith [hr.2]))) fun r ⟨r0, r1⟩ => by
      --> r : ℝ;  x✝ : r ∈ Icc 0 1.8;  r0 : 0 ≤ r;  r1 : r ≤ 1.8
      --> ⊢ (-4e-2 - 0.52 * r - r / (1.85 - r) + r * (-(0.52 * 1) - (1 * (1.85 - r) - r * -1) / (1.85 - r) ^ 2) + (-4e-2 - 0.52 * r - r / (1.85 - r)) ^ 2) / 2 ≤ r * W r - 1e-3
      refine le_trans ?_ (sub_le_sub_right (low r0 (by linarith)) _)
      --> ⊢ … ≤ r * (0.31 * r - 1.001) - 1e-3
      have z : 0 < 1.85 - r := by linarith
      have b (i j : ℕ) := mul_nonneg (pow_nonneg r0 i) (pow_nonneg (sub_nonneg.2 r1) j)
      --> b : ∀ (i j : ℕ), 0 ≤ r ^ i * (1.8 - r) ^ j
      calc _ = ((-0.04 - 1.04 * r + (0.04 + 0.52 * r) ^ 2) / 2 * (1.85 - r) - r * (0.96 - 0.52 * r)) / (1.85 - r) := by
            generalize 1.85 - r = s at z; field_simp; /-> s : ℝ;  z : 0 < s  ⊢ s * ((-4e-2 - 0.52 * r) * s - r) + r * (-(0.52 * s ^ 2) - (s - -r)) + ((-4e-2 - 0.52 * r) * s - r) ^ 2 = s * (s * (-4e-2 - r * 1.04 + (4e-2 + 0.52 * r) ^ 2) - r * 2 * (0.96 - 0.52 * r)) -/ ring
        _ ≤ _ := by rw [div_le_iff₀ z]; /-> ⊢ … - r * (0.96 - 0.52 * r) ≤ (r * (0.31 * r - 1.001) - 1e-3) * (1.85 - r) -/ linarith only [b 0 3, b 1 2, b 2 1, b 3 0]
  --> b1 : 1.8 * (-4e-2 - 0.52 * 1.8 - 1.8 / (1.85 - 1.8)) * f 1.8 ^ 2 / 2 - 0 * (-4e-2 - 0.52 * 0 - 0 / (1.85 - 0)) * f 0 ^ 2 / 2 ≤ ∫ (r : ℝ) in 0..1.8, ray W f f' r - 1e-3 * f r ^ 2
  have b2 := barta cW d cf 0.001 1.8 3.3 (by norm_num) (fun r _ =>
    have z := (hasDerivAt_id' r).const_sub 3.3
    (z.fun_mul ((z.fun_mul ((z.fun_mul ((z.const_mul 1.133).sub_const 1.806)).add_const 1.235)).add_const 0.264)).add_const 0.01)
    fun r ⟨r0, r1⟩ => by
      --> r : ℝ;  x✝ : r ∈ Icc 1.8 3.3;  r0 : 1.8 ≤ r;  r1 : r ≤ 3.3  ⊢ (long)
      have b (i j : ℕ) := mul_nonneg (pow_nonneg (sub_nonneg.2 r0) i) (pow_nonneg (sub_nonneg.2 r1) j)
      --> b : ∀ (i j : ℕ), 0 ≤ (r - 1.8) ^ i * (3.3 - r) ^ j  ⊢ (long)
      linarith only [low (by linarith) r1, b 0 9, b 1 8, b 2 7, b 3 6, b 4 5, b 5 4, b 6 3, b 7 2, b 8 1, b 9 0]
  --> b2 : 3.3 * ((3.3 - 3.3) * ((3.3 - 3.3) * ((3.3 - 3.3) * (1.133 * (3.3 - 3.3) - 1.806) + 1.235) + 0.264) + 1e-2) * f 3.3 ^ 2 / 2 - 1.8 * ((3.3 - 1.8) * ((3.3 - 1.8) * ((3.3 - 1.8) * (1.133 * (3.3 - 1.8) - 1.806) + 1.235) + 0.264) + 1e-2) * f 1.8 ^ 2 / 2 ≤ ∫ (r : ℝ) in 1.8..3.3, ray W f f' r - 1e-3 * f r ^ 2
  have b3 := barta cW d cf 0.001 3.3 R (by linarith) (fun r _ => hasDerivAt_const r 0.01) fun r ⟨r0, r1⟩ => by
    --> r : ℝ;  x✝ : r ∈ Icc 3.3 R;  r0 : 3.3 ≤ r;  r1 : r ≤ R
    --> ⊢ (1e-2 + r * 0 + 1e-2 ^ 2) / 2 ≤ r * W r - 1e-3
    have := (hW r ⟨by linarith, r1⟩).1
    --> this : 0.31 * min r 3.3 - 1.001 ≤ W r
    rw [min_eq_right r0] at this
    --> this : 0.31 * 3.3 - 1.001 ≤ W r
    nlinarith only [this, r0]
  --> b3 : R * 1e-2 * f R ^ 2 / 2 - 3.3 * 1e-2 * f 3.3 ^ 2 / 2 ≤ ∫ (r : ℝ) in 3.3..R, ray W f f' r - 1e-3 * f r ^ 2
  have := cont_of_deriv d
  --> this : Continuous f
  have c : Continuous fun r => ray W f f' r - 0.001 * f r ^ 2 := by unfold ray; /-> ⊢ Continuous fun r => r ^ 2 / 2 * f' r ^ 2 + r * W r * f r ^ 2 - 1e-3 * f r ^ 2 -/ fun_prop
  rw [← intervalIntegral.integral_add_adjacent_intervals (c.intervalIntegrable 0 1.8) (c.intervalIntegrable _ R),
    ← intervalIntegral.integral_add_adjacent_intervals (c.intervalIntegrable 1.8 3.3) (c.intervalIntegrable _ R)]
  --> ⊢ 1e-3 * f R ^ 2 ≤ (∫ (x : ℝ) in 0..1.8, ray W f f' x - 1e-3 * f x ^ 2) + ((∫ (x : ℝ) in 1.8..3.3, ray W f f' x - 1e-3 * f x ^ 2) + ∫ (x : ℝ) in 3.3..R, ray W f f' x - 1e-3 * f x ^ 2)
  rw [node] at b1 b2
  --> b1 : … * 0 ^ 2 / 2 - … ≤ …;  b2 : … - … * 0 ^ 2 / 2 ≤ …
  linear_combination b1 + b2 + b3 + 0.005 * f R ^ 2 * R0 + 0.019 * sq_nonneg (f R)

/-- Temple's inequality: thanks to the gap, a residual `ε` costs only `ε ^ 2`. -/
lemma temple (R0 : 4 ≤ R) (R1 : R ≤ 1e9) (cW : Continuous W) (hW : Shape R W) (du : ∀ r, HasDerivAt u (u1 r) r)
    (du1 : ∀ r, HasDerivAt u1 (u2 r) r) (res : ∀ r ∈ Icc 0 R, |r * W r * u r - r * u1 r - r ^ 2 * u2 r / 2| ≤ ε)
    (wall : |R ^ 2 * u1 R| ≤ ε) (e1 : ε ≤ 1e-20) (mean : ∫ r in 0..R, ray W u u1 r = 1e13 * ε ^ 2)
    (mass : 1 ≤ ∫ r in 0..R, r * dens u r) (d : ∀ r, HasDerivAt f (f' r) r) (cf : Continuous f') :
    0 ≤ ∫ r in 0..R, ray W f f' r := by
  have c0 := cont_of_deriv du
  --> c0 : Continuous u
  have c1 := cont_of_deriv du1
  --> c1 : Continuous u1
  have c2 := cont_of_deriv d
  --> c2 : Continuous f
  have ru := ray_cont cW c0 c1
  --> ru : Continuous (ray W u u1)
  have rf := ray_cont cW c2 cf
  --> rf : Continuous (ray W f f')
  have e0 := (abs_nonneg _).trans wall
  --> e0 : 0 ≤ ε
  have ne : u 1.8 ≠ 0 := fun node => by
    --> node : u 1.8 = 0  ⊢ False
    have a := gap R0 cW hW du c1 node
    --> a : 1e-3 * u R ^ 2 ≤ ∫ (r : ℝ) in 0..R, ray W u u1 r - 1e-3 * u r ^ 2
    rw [intervalIntegral.integral_sub (ru.intervalIntegrable _ _) (Continuous.intervalIntegrable (by fun_prop) _ _), mean] at a
    --> a : 1e-3 * u R ^ 2 ≤ 1e13 * ε ^ 2 - ∫ (x : ℝ) in 0..R, 1e-3 * u x ^ 2
    have b : ∫ r in 0..R, r * dens u r ≤ ∫ r in 0..R, 1e9 ^ 2 * u r ^ 2 :=
      intervalIntegral.integral_mono_on (by linarith) (Continuous.intervalIntegrable (by unfold dens; fun_prop) _ _)
        (Continuous.intervalIntegrable (by fun_prop) _ _) fun r hr => by
          --> r : ℝ;  hr : r ∈ Icc 0 R  ⊢ r * dens u r ≤ 1e9 ^ 2 * u r ^ 2
          rw [dens]; /-> ⊢ r * (r * u r ^ 2) ≤ 1e9 ^ 2 * u r ^ 2 -/ linear_combination u r ^ 2 * pow_le_pow_left₀ hr.1 (hr.2.trans R1) 2
    rw [intervalIntegral.integral_const_mul] at a b
    --> a : 1e-3 * u R ^ 2 ≤ 1e13 * ε ^ 2 - 1e-3 * ∫ (x : ℝ) in 0..R, u x ^ 2
    --> b : ∫ (r : ℝ) in 0..R, r * dens u r ≤ 1e9 ^ 2 * ∫ (x : ℝ) in 0..R, u x ^ 2
    linarith [sq_nonneg (u R), pow_le_pow_left₀ e0 e1 2]
  obtain ⟨α, hα⟩ : ∃ α, f 1.8 - α * u 1.8 = 0 := ⟨f 1.8 / u 1.8, by rw [div_mul_cancel₀ _ ne, sub_self]⟩
  have dg (r) := (d r).fun_sub ((du r).const_mul α)
  --> dg : ∀ (r : ℝ), HasDerivAt (fun i => f i - α * u i) (f' r - α * u1 r) r
  have a := gap R0 cW hW dg (by fun_prop) hα
  --> a : 1e-3 * (f R - α * u R) ^ 2 ≤ ∫ (r : ℝ) in 0..R, ray W (fun i => f i - α * u i) (fun r => f' r - α * u1 r) r - 1e-3 * (f r - α * u r) ^ 2
  have rg : Continuous fun r => ray W (fun r => f r - α * u r) (fun r => f' r - α * u1 r) r - 0.001 * (f r - α * u r) ^ 2 := by
    unfold ray; /-> ⊢ Continuous fun r => r ^ 2 / 2 * (fun r => f' r - α * u1 r) r ^ 2 + r * W r * (fun r => f r - α * u r) r ^ 2 - 1e-3 * (f r - α * u r) ^ 2 -/ fun_prop
  have b := sub_le_integral (a := 0) (b := R) (by linarith) ((rf.fun_sub (ru.const_mul (α ^ 2))).fun_sub rg)
    (fun r _ => ((((hasDerivAt_pow 2 r).fun_mul (du1 r)).fun_mul (dg r)).const_mul α).fun_sub
      ((hasDerivAt_id' r).const_mul (1000 * α ^ 2 * ε ^ 2))) fun r hr => by
      --> r : ℝ;  hr : r ∈ Icc 0 R
      --> ⊢ α * ((↑2 * r ^ (2 - 1) * u1 r + r ^ 2 * u2 r) * (f r - α * u r) + r ^ 2 * u1 r * (f' r - α * u1 r)) - 1000 * α ^ 2 * ε ^ 2 * 1 ≤ ray W f f' r - α ^ 2 * ray W u u1 r - (ray W (fun r => f r - α * u r) (fun r => f' r - α * u1 r) r - 1e-3 * (f r - α * u r) ^ 2)
      simp only [ray]; push_cast
      --> ⊢ α * ((2 * r ^ 1 * u1 r + r ^ 2 * u2 r) * (f r - α * u r) + r ^ 2 * u1 r * (f' r - α * u1 r)) - 1000 * α ^ 2 * ε ^ 2 * 1 ≤ r ^ 2 / 2 * f' r ^ 2 + r * W r * f r ^ 2 - α ^ 2 * (r ^ 2 / 2 * u1 r ^ 2 + r * W r * u r ^ 2) - (r ^ 2 / 2 * (f' r - α * u1 r) ^ 2 + r * W r * (f r - α * u r) ^ 2 - 1e-3 * (f r - α * u r) ^ 2)
      linear_combination 1000 * α ^ 2 * sq_le_sq' (abs_le.1 (res r hr)).1 (abs_le.1 (res r hr)).2 +
        0.001 * sq_nonneg (f r - α * u r + 1000 * α * (r * W r * u r - r * u1 r - r ^ 2 * u2 r / 2))
  --> b : α * (R ^ 2 * u1 R * (f R - α * u R)) - 1000 * α ^ 2 * ε ^ 2 * R - (α * (0 ^ 2 * u1 0 * (f 0 - α * u 0)) - 1000 * α ^ 2 * ε ^ 2 * 0) ≤ ∫ (r : ℝ) in 0..R, ray W f f' r - α ^ 2 * ray W u u1 r - (ray W (fun r => f r - α * u r) (fun r => f' r - α * u1 r) r - 1e-3 * (f r - α * u r) ^ 2)
  rw [intervalIntegral.integral_sub ((rf.fun_sub (ru.const_mul _)).intervalIntegrable _ _) (rg.intervalIntegrable _ _),
    intervalIntegral.integral_sub (rf.intervalIntegrable _ _) ((ru.const_mul _).intervalIntegrable _ _),
    intervalIntegral.integral_const_mul, mean] at b
  --> b : … ≤ (∫ (x : ℝ) in 0..R, ray W f f' x) - α ^ 2 * (1e13 * ε ^ 2) - ∫ (x : ℝ) in 0..R, ray W (fun r => f r - α * u r) (fun r => f' r - α * u1 r) x - 1e-3 * (f x - α * u x) ^ 2
  linear_combination a + b + 250 * α ^ 2 * sq_le_sq' (abs_le.1 wall).1 (abs_le.1 wall).2 + 1000 * α ^ 2 * ε ^ 2 * R1 +
    0.001 * sq_nonneg (f R - α * u R + 500 * α * (R ^ 2 * u1 R)) + (9e12 - 250) * sq_nonneg (α * ε)

/-- The trial function is `u`, cut off near the nucleus and near `R`. -/
lemma Approx.trial (h : Approx t ε R u u1 u2 W W1 W2) (e0 : 0 < ε) (e1 : ε ≤ 0.1) {V : ℝ → ℝ} (cV : Continuous V)
    (hV : Shape R V) : ∃ f, Test f ∧ (∃ a > 0, ∀ r < a, f r = 0) ∧ (∀ r ≥ R, f r = 0 ∧ deriv f r = 0) ∧
      (∀ r ∈ Icc 0 R, |dens f r - dens u r| ≤ ε) ∧
      ∫ r in 0..R, ray V f (deriv f) r ≤ (∫ r in 0..R, ray V u u1 r) + 1e13 * ε ^ 2 := by
  obtain ⟨S', hS⟩ := smooth_step
  --> S' : ℝ → ℝ
  --> hS : ∀ (x : ℝ), HasDerivAt smoothTransition (S' x) x ∧ S' x ^ 2 ≤ 400 ∧ (x ≤ 0 ∨ 1 ≤ x → S' x = 0)
  have R0 := h.R0
  --> R0 : 4 ≤ R
  have R1 := h.R1
  --> R1 : R ≤ 1e9
  have c1 := cont_of_deriv h.du1
  --> c1 : Continuous u1
  obtain ⟨η, η0, η1, η2⟩ : ∃ η > 0, η ≤ 1e-7 * ε ^ 2 ∧ ∀ r ∈ Icc 0 (2 * η), (r * u1 r) ^ 2 < 1 := by
    obtain ⟨a, a0, ha⟩ := Metric.eventually_nhds_iff.1 <|
      (Continuous.tendsto' (f := fun r => (r * u1 r) ^ 2) (by fun_prop) 0 0 (by simp)).eventually_lt_const one_pos
    --> a : ℝ;  a0 : a > 0;  ha : ∀ ⦃y : ℝ⦄, dist y 0 < a → (y * u1 y) ^ 2 < 1
    refine ⟨min (1e-7 * ε ^ 2) (a / 3), by positivity, min_le_left _ _, fun r hr => ha ?_⟩
    --> r : ℝ;  hr : r ∈ Icc 0 (2 * min (1e-7 * ε ^ 2) (a / 3))  ⊢ dist r 0 < a
    rw [dist_zero_right, norm_of_nonneg hr.1]; /-> ⊢ r < a -/ linarith [hr.2, min_le_right (1e-7 * ε ^ 2) (a / 3)]
  have e2 : ε ^ 2 ≤ ε := by nlinarith
  let χ (r : ℝ) := smoothTransition (r / η - 1) - smoothTransition (r - (R - 1))
  let χ' (r : ℝ) := S' (r / η - 1) / η - S' (r - (R - 1))
  have dχ (r) : HasDerivAt χ (χ' r) r :=
    (((hS _).1.comp r (((hasDerivAt_id' r).div_const η).sub_const 1)).sub ((hS _).1.comp_sub_const r (R - 1))).congr_deriv
      (by simp only [χ']; /-> r : ℝ  ⊢ S' (r / η - 1) * (1 / η) - S' (r - (R - 1)) = S' (r / η - 1) / η - S' (r - (R - 1)) -/ ring)
  have big {r} (hr : 2 * η ≤ r) : 1 ≤ r / η - 1 := by linarith [(le_div_iff₀ η0).2 hr]
  have z1 (r) (hr : r < η) : χ r = 0 := by
    simp only [χ]
    --> ⊢ (r / η - 1).smoothTransition - (r - (R - 1)).smoothTransition = 0
    rw [smoothTransition.zero_of_nonpos (by linarith [(div_lt_one η0).2 hr]), smoothTransition.zero_of_nonpos (by linarith), sub_self]
  have z2 (r) (hr : R ≤ r) : χ r = 0 ∧ χ' r = 0 := by
    have a := big (r := r) (by linarith)
    --> a : 1 ≤ r / η - 1
    have b : 1 ≤ r - (R - 1) := by linarith
    simp [χ, χ', smoothTransition.one_of_one_le a, smoothTransition.one_of_one_le b, (hS _).2.2 (.inr a), (hS _).2.2 (.inr b)]
  have z3 {r} (a : 2 * η ≤ r) (b : r ≤ R - 1) : χ r = 1 ∧ χ' r = 0 := by
    simp [χ, χ', smoothTransition.one_of_one_le (big a), smoothTransition.zero_of_nonpos (sub_nonpos.2 b),
      (hS _).2.2 (.inr (big a)), (hS _).2.2 (.inl (sub_nonpos.2 b))]
  have χ1 (r) : χ r ^ 2 ≤ 1 := (sq_le_one_iff_abs_le_one _).2 <| abs_sub_le_of_nonneg_of_le (smoothTransition.nonneg _)
    (smoothTransition.le_one _) (smoothTransition.nonneg _) (smoothTransition.le_one _)
  have tχ : Test χ := ⟨by fun_prop, .intro (isCompact_Icc (a := η) (b := R)) fun r hr => by
    --> r : ℝ;  hr : r ∉ Icc η R  ⊢ χ r = 0
    rcases not_and_or.1 hr with h | h
    --> h : ¬η ≤ r
    exacts [z1 r (not_le.1 h), (z2 r (not_le.1 h).le).1]⟩
  have tf := tχ.mul h.su
  --> tf : Test fun x => u x * χ x
  have df (r) := ((h.du r).fun_mul (dχ r)).deriv
  --> df : ∀ (r : ℝ), deriv (fun i => u i * χ i) r = u1 r * χ r + u r * χ' r
  have sq {x y : ℝ} (h : |x| ≤ y) : x ^ 2 ≤ y ^ 2 := sq_le_sq' (abs_le.1 h).1 (abs_le.1 h).2
  have inner (r) (hr : r ∈ Icc 0 R) (a : r ≤ 2 * η) : r * u r ^ 2 ≤ ε ^ 2 := by
    linarith [mul_le_mul a (sq (h.bdd r hr).1) (sq_nonneg _) (by positivity), sq_nonneg ε]
  have outer (r) (hr : r ∈ Icc (R - 1) R) : r * u r ^ 2 ≤ ε ^ 2 := by
    have r1 : 1 ≤ r := by linarith [hr.1]
    linear_combination sq (h.tail r hr).1 + r * u r ^ 2 * r1
  refine ⟨_, tf, ⟨η, η0, fun r hr => by simp [z1 r hr]⟩, fun r hr => by simp [df, z2 r hr], fun r hr => ?_, ?_⟩
  --> r : ℝ;  hr : r ∈ Icc 0 R  ⊢ |dens (fun x => u x * χ x) r - dens u r| ≤ ε
  · have r0 := hr.1
    --> r0 : 0 ≤ r
    have key (k : r * u r ^ 2 ≤ ε ^ 2) : |r * (u r * χ r) ^ 2 - r * u r ^ 2| ≤ ε :=
      abs_sub_le_of_nonneg_of_le (by positivity) (by linear_combination k + e2 + r * u r ^ 2 * χ1 r) (by positivity) (k.trans e2)
    rcases le_total r (2 * η) with a | a
    --> a : r ≤ 2 * η
    · exact key (inner r hr a)
    --> a : 2 * η ≤ r
    rcases le_total (R - 1) r with b | b
    --> b : R - 1 ≤ r
    · exact key (outer r ⟨b, hr.2⟩)
    --> b : r ≤ R - 1
    simp [dens, z3 a b, e0.le]
  --> ⊢ ∫ (r : ℝ) in 0..R, ray V (fun x => u x * χ x) (deriv fun x => u x * χ x) r ≤ …
  rw [← sub_le_iff_le_add', ← intervalIntegral.integral_sub
    ((ray_cont cV tf.1.continuous (tf.1.continuous_deriv (by simp))).intervalIntegrable _ _)
    ((ray_cont cV h.su.continuous c1).intervalIntegrable _ _), intervalIntegral.integral_of_le (by linarith),
    ← inter_eq_right.2 Ioc_subset_Ioi_self, ← setIntegral_indicator measurableSet_Ioc]
  --> ⊢ ∫ (x : ℝ) in Ioi 0, (Ioc 0 R).indicator (fun x => ray V (fun x => u x * χ x) (deriv fun x => u x * χ x) x - ray V u u1 x) x ∂volume ≤ 1e13 * ε ^ 2
  refine (integral_le_steps (a := 2 * η) (b := R) (A := 1e10) (B := 1000 * ε ^ 2) (by positivity) (by positivity) (by positivity)
    (by positivity) (fun r hr => ?_) fun r hr => by simp [not_le.2 hr]).trans (by nlinarith only [η1, R1, sq_nonneg ε])
  --> r : ℝ;  hr : r ∈ Ioc 0 R  ⊢ (Ioc 0 R).indicator … r ≤ (if r ≤ 2 * η then 1e10 else 0) + 1000 * ε ^ 2
  have r0 := hr.1.le
  --> r0 : 0 ≤ r
  have key : ray V (fun r => u r * χ r) (deriv fun r => u r * χ r) r - ray V u u1 r ≤
      (r * u1 r) ^ 2 / 2 + (r * u r * χ' r) ^ 2 + 2 * (r * u r ^ 2) := by
    have v : -2 ≤ V r := by linarith [(hV r ⟨r0, hr.2⟩).1, le_min r0 (show (0 : ℝ) ≤ 3.3 by norm_num)]
    have p := sub_nonneg.2 (χ1 r)
    --> p : 0 ≤ 1 - χ r ^ 2
    simp only [ray, df]
    --> ⊢ r ^ 2 / 2 * (u1 r * χ r + u r * χ' r) ^ 2 + r * V r * (u r * χ r) ^ 2 - (r ^ 2 / 2 * u1 r ^ 2 + r * V r * u r ^ 2) ≤ …
    linear_combination 1 / 2 * sq_nonneg (r * (u1 r * χ r - u r * χ' r)) + (r * u1 r) ^ 2 * p +
      r * u r ^ 2 * ((1 - χ r ^ 2) * v + 2 * sq_nonneg (χ r))
  rw [indicator_of_mem hr]
  --> ⊢ ray V (fun x => u x * χ x) (deriv fun x => u x * χ x) r - ray V u u1 r ≤ …
  split_ifs with a
  --> a : r ≤ 2 * η
  --> ⊢ ray V (fun x => u x * χ x) (deriv fun x => u x * χ x) r - ray V u u1 r ≤ 1e10 + 1000 * ε ^ 2
  · have : (r * u r * χ' r) ^ 2 ≤ 2 ^ 2 * 2000 ^ 2 * 400 := calc
      _ = (r / η) ^ 2 * u r ^ 2 * S' (r / η - 1) ^ 2 := by simp only [χ', (hS (r - (R - 1))).2.2 (.inl (by linarith))]; /-> ⊢ (r * u r * (S' (r / η - 1) / η - 0)) ^ 2 = (r / η) ^ 2 * u r ^ 2 * S' (r / η - 1) ^ 2 -/ ring
      _ ≤ _ := by gcongr ?_ ^ 2 * ?_ * ?_; /-> ⊢ r / η ≤ 2 -/ exacts [(div_le_iff₀ η0).2 a, sq (h.bdd r ⟨r0, hr.2⟩).1, (hS _).2.1]
    linarith [η2 r ⟨r0, a⟩, inner r ⟨r0, hr.2⟩ a, sq_nonneg ε]
  --> a : ¬r ≤ 2 * η
  --> ⊢ ray V (fun x => u x * χ x) (deriv fun x => u x * χ x) r - ray V u u1 r ≤ 0 + 1000 * ε ^ 2
  rcases le_total (R - 1) r with b | b
  --> b : R - 1 ≤ r
  · obtain ⟨t1, t2⟩ := h.tail r ⟨b, hr.2⟩
    --> t1 : |r * u r| ≤ ε;  t2 : |r ^ 2 * u1 r| ≤ ε
    have : (r * u r * χ' r) ^ 2 ≤ ε ^ 2 * 400 := by
      rw [mul_pow (r * u r)]
      --> ⊢ (r * u r) ^ 2 * χ' r ^ 2 ≤ ε ^ 2 * 400
      exact mul_le_mul (sq t1) (by simpa [χ', (hS _).2.2 (.inr (big (not_le.1 a).le))] using (hS _).2.1) (sq_nonneg _) (sq_nonneg _)
    linarith [outer r ⟨b, hr.2⟩, sq t2, sq_nonneg ε, le_mul_of_one_le_left (sq_nonneg (r * u1 r)) (one_le_pow₀ (n := 2) (show 1 ≤ r by linarith))]
  --> b : r ≤ R - 1
  · simp [ray, df, z3 (not_le.1 a).le b, sq_nonneg]

lemma pot_indicator (f : ℝ → ℝ) {a : ℝ} (R0 : 0 ≤ R) :
    a * Pot ((Ioc 0 R).indicator f) a = ∫ r in 0..R, min r a * f r := by
  rw [Pot, ← integral_mul_indicator _ _ le_rfl R0, ← integral_const_mul]
  --> ⊢ ∫ (a_1 : ℝ) in Ioi 0, a * (a_1 / max a_1 a * (Ioc 0 R).indicator f a_1) = ∫ (r : ℝ) in Ioi 0, min r a * (Ioc 0 R).indicator f r
  refine setIntegral_congr_fun measurableSet_Ioi fun r (hr : 0 < r) => ?_
  --> r : ℝ;  hr : 0 < r  ⊢ a * (r / max r a * (Ioc 0 R).indicator f r) = min r a * (Ioc 0 R).indicator f r
  field_simp; /-> ⊢ a * r * (Ioc 0 R).indicator f r = max r a * (Ioc 0 R).indicator f r * min r a -/ linear_combination -(Ioc 0 R).indicator f r * min_mul_max r a

/-- The exact potential of the charge `u ^ 2` is close to `W`, and is concave. -/
lemma Approx.field (h : Approx t ε R u u1 u2 W W1 W2) (e1 : ε ≤ 1e-20) {a : ℝ} (ha : a ∈ Icc 0 R) :
    |(∫ r in 0..R, min r a * dens u r) - (1 + W a)| ≤ 2e9 * ε ∧ 0.31 * min a 3.3 ≤ ∫ r in 0..R, min r a * dens u r ∧
      ∫ r in 0..R, min r a * dens u r ≤ ∫ r in 0..R, r * dens u r := by
  have R0 : 0 ≤ R := ha.1.trans ha.2
  have e0 := (abs_nonneg _).trans h.chem
  --> e0 : 0 ≤ ε
  have cu : Continuous (dens u) := continuous_id.mul (h.su.continuous.pow 2)
  have i {f : ℝ → ℝ} (c : Continuous f) (a x y : ℝ) : IntervalIntegrable (fun r => min r a * f r) volume x y :=
    Continuous.intervalIntegrable (by fun_prop) _ _
  have close (a) (ha : a ∈ Icc 0 R) : |(∫ r in 0..R, min r a * dens u r) - (1 + W a)| ≤ 2e9 * ε := by
    have p1 := intervalIntegral.integral_eq_sub_of_hasDerivAt (f := fun r => r * W1 r - W r) (fun r hr =>
      (((hasDerivAt_id' r).fun_mul (h.dW1 r)).fun_sub (h.dW r)).congr_deriv (by
        --> r : ℝ;  hr : r ∈ uIcc 0 a  ⊢ 1 * W1 r + r * W2 r - W1 r = min r a * W2 r
        rw [uIcc_of_le ha.1] at hr; rw [min_eq_left hr.2]; ring)) (i h.cW2 a 0 a)
    --> p1 : ∫ (y : ℝ) in 0..a, min y a * W2 y = a * W1 a - W a - (0 * W1 0 - W 0)
    have p2 := intervalIntegral.integral_eq_sub_of_hasDerivAt (f := fun r => a * W1 r) (fun r hr =>
      ((h.dW1 r).const_mul a).congr_deriv (by rw [uIcc_of_le ha.2] at hr; rw [min_eq_right hr.1])) (i h.cW2 a a R)
    --> p2 : ∫ (y : ℝ) in a..R, min y a * W2 y = a * W1 R - a * W1 a
    have p3 : |∫ r in 0..R, (min r a * dens u r + min r a * W2 r)| ≤ ε * |R - 0| := by
      refine intervalIntegral.norm_integral_le_of_norm_le_const (E := ℝ) fun r hr => ?_
      --> r : ℝ;  hr : r ∈ uIoc 0 R  ⊢ ‖min r a * dens u r + min r a * W2 r‖ ≤ ε
      rw [uIoc_of_le R0] at hr
      --> hr : r ∈ Ioc 0 R
      refine le_trans ?_ (h.poisson r ⟨hr.1.le, hr.2⟩)
      --> ⊢ ‖min r a * dens u r + min r a * W2 r‖ ≤ |r * (dens u r + W2 r)|
      rw [← mul_add, norm_eq_abs, abs_mul, abs_mul]
      --> ⊢ |min r a| * |dens u r + W2 r| ≤ |r| * |dens u r + W2 r|
      exact mul_le_mul_of_nonneg_right (abs_le_abs_of_nonneg (le_min hr.1.le ha.1) (min_le_left _ _)) (abs_nonneg _)
    rw [intervalIntegral.integral_add (i cu _ _ _) (i h.cW2 _ _ _), ← intervalIntegral.integral_add_adjacent_intervals
      (i h.cW2 a 0 a) (i h.cW2 a a R), p1, p2, h.nucleus, sub_zero, abs_of_nonneg R0] at p3
    --> p3 : |(∫ (x : ℝ) in 0..R, min x a * dens u x) + (a * W1 a - W a - (0 * W1 0 - -1) + (a * W1 R - a * W1 a))| ≤ ε * R
    have p4 : |a * W1 R| ≤ R * ε := by rw [abs_mul, abs_of_nonneg ha.1]; /-> ⊢ a * |W1 R| ≤ R * ε -/ exact mul_le_mul ha.2 h.chem (abs_nonneg _) R0
    rw [abs_le] at p3 p4 ⊢
    --> p3 : -(ε * R) ≤ … ∧ (∫ (x : ℝ) in 0..R, min x a * dens u x) + (a * W1 a - W a - (0 * W1 0 - -1) + (a * W1 R - a * W1 a)) ≤ ε * R
    --> p4 : -(R * ε) ≤ a * W1 R ∧ a * W1 R ≤ R * ε
    --> ⊢ -(2e9 * ε) ≤ … ∧ (∫ (r : ℝ) in 0..R, min r a * dens u r) - (1 + W a) ≤ 2e9 * ε
    constructor <;> linarith only [p3, p4, mul_le_mul_of_nonneg_left h.R1 e0]
  obtain ⟨c, hc, rep⟩ := h.repel
  --> c : ℝ;  hc : c ∈ Icc 0 3.3;  rep : 4e-2 ≤ W c
  have pos {r} (hr : r ∈ Icc 0 R) : 0 ≤ dens u r := mul_nonneg hr.1 (sq_nonneg _)
  refine ⟨close a ha, ?_, intervalIntegral.integral_mono_on R0 (i cu _ _ _) (Continuous.intervalIntegrable (by fun_prop) _ _)
    fun r hr => mul_le_mul_of_nonneg_right (min_le_left _ _) (pos hr)⟩
  --> ⊢ 0.31 * min a 3.3 ≤ ∫ (r : ℝ) in 0..R, min r a * dens u r
  have m0 : 0 ≤ min a 3.3 := le_min ha.1 (by norm_num)
  refine le_trans ?_ (intervalIntegral.integral_mono_on R0 ((i cu c _ _).const_mul (min a 3.3 / 3.3)) (i cu _ _ _) fun r hr => ?_)
  --> ⊢ 0.31 * min a 3.3 ≤ ∫ (u_1 : ℝ) in 0..R, min a 3.3 / 3.3 * (min u_1 c * dens u u_1)
  · have : 1.023 ≤ ∫ r in 0..R, min r c * dens u r := by linarith [(abs_le.1 (close c ⟨hc.1, by linarith [hc.2, h.R0]⟩)).1]
    rw [intervalIntegral.integral_const_mul]; /-> ⊢ 0.31 * min a 3.3 ≤ min a 3.3 / 3.3 * ∫ (x : ℝ) in 0..R, min x c * dens u x -/ linear_combination min a 3.3 / 3.3 * this
  --> r : ℝ;  hr : r ∈ Icc 0 R  ⊢ min a 3.3 / 3.3 * (min r c * dens u r) ≤ min r a * dens u r
  · rw [← mul_assoc]
    --> ⊢ min a 3.3 / 3.3 * min r c * dens u r ≤ min r a * dens u r
    refine mul_le_mul_of_nonneg_right (le_min ?_ ?_) (pos hr)
    --> ⊢ min a 3.3 / 3.3 * min r c ≤ r
    · have r0 := hr.1
      --> r0 : 0 ≤ r
      linear_combination r / 3.3 * min_le_right a 3.3 + min a 3.3 / 3.3 * min_le_left r c
    --> ⊢ min a 3.3 / 3.3 * min r c ≤ a
    · linear_combination min_le_left a 3.3 + min a 3.3 / 3.3 * (min_le_right r c + hc.2)

lemma Approx.cert (h : Approx t ε R u u1 u2 W W1 W2) (e0 : 0 < ε) (e1 : ε ≤ 1e-100) (t0 : 1.2 ≤ t) (t1 : t ≤ 1.3) :
    ∃ m, Cert t (1e50 * ε) m := by
  have R4 := h.R0
  --> R4 : 4 ≤ R
  have R1 := h.R1
  --> R1 : R ≤ 1e9
  have R0 : 0 < R := by linarith
  have c0 := h.su.continuous
  --> c0 : Continuous u
  have c1 := cont_of_deriv h.du1
  --> c1 : Continuous u1
  have cu : Continuous (dens u) := continuous_id.mul (c0.pow 2)
  have d1 := dens_indicator cu 0 R
  --> d1 : Dens ((Ioc 0 R).indicator (dens u))
  have mul {x y X Y : ℝ} (a : |x| ≤ X) (b : |y| ≤ Y) : -(X * Y) ≤ x * y ∧ x * y ≤ X * Y :=
    abs_le.1 (norm_mul_le_of_le (a₁ := x) (a₂ := y) a b)
  have rad {r} (hr : r ∈ Icc 0 R) : |r| ≤ 1e9 := (abs_of_nonneg hr.1).trans_le (hr.2.trans R1)
  obtain ⟨V, cV, eV⟩ : ∃ V : ℝ → ℝ, Continuous V ∧ ∀ a, a * Pot ((Ioc 0 R).indicator (dens u)) a = 1 + V a :=
    ⟨_, (continuous_id'.fun_mul d1.pot_cont).fun_sub (continuous_const (y := 1)), fun a => by ring⟩
  obtain ⟨M, eM⟩ : ∃ M, ∫ r in 0..R, r * dens u r = M := ⟨_, rfl⟩
  have m1 : Mass ((Ioc 0 R).indicator (dens u)) = M := by rw [Mass, integral_mul_indicator _ _ le_rfl R0.le, eM]
  have field {a} (ha : a ∈ Icc 0 R) : |V a - W a| ≤ 2e9 * ε ∧ 0.31 * min a 3.3 ≤ 1 + V a ∧ 1 + V a ≤ M := by
    simpa only [← pot_indicator _ R0.le, eV, eM, add_sub_add_left_eq_sub] using h.field (by linarith) ha
  have far {a} (ha : R ≤ a) : 1 + V a = M := by
    rw [← eV, pot_far fun x hx => by simp [show ¬x ≤ R by linarith], mul_div_cancel₀ _ (R0.trans_le ha).ne', m1]
  have mt : |M - t| ≤ 3e9 * ε := by
    rw [abs_le]; /-> ⊢ -(3e9 * ε) ≤ M - t ∧ M - t ≤ 3e9 * ε -/ constructor <;> linarith only [far le_rfl, abs_le.1 (field ⟨R0.le, le_rfl⟩).1, abs_le.1 h.mass, e0]
  obtain ⟨mt1, mt2⟩ := abs_le.1 mt
  --> mt1 : -(3e9 * ε) ≤ M - t;  mt2 : M - t ≤ 3e9 * ε
  have M1 : 1.1 ≤ M := by linarith
  have res (r) (hr : r ∈ Icc 0 R) : |r * V r * u r - r * u1 r - r ^ 2 * u2 r / 2| ≤ 5e12 * ε := by
    rw [abs_le]; /-> ⊢ -(5e12 * ε) ≤ … ∧ r * V r * u r - r * u1 r - r ^ 2 * u2 r / 2 ≤ 5e12 * ε -/ constructor <;> linarith only [mul (field hr).1 (h.bdd r hr).2, abs_le.1 (h.wave r hr), e0]
  have wall := (h.tail R ⟨by linarith, le_rfl⟩).2
  --> wall : |R ^ 2 * u1 R| ≤ ε
  have mean (s : ℝ) (hs : |s| ≤ 1) : -(2e25 * ε) ≤ s * ∫ r in 0..R, ray V u u1 r := by
    have := sub_le_integral R0.le ((ray_cont cV c0 c1).const_mul s) (fun r _ =>
      ((((hasDerivAt_pow 2 r).fun_mul (h.du1 r)).fun_mul (h.du r)).const_mul (s / 2)).fun_sub
        ((hasDerivAt_id' r).const_mul (1e16 * ε))) fun r hr => by
          --> r : ℝ;  hr : r ∈ Icc 0 R
          --> ⊢ s / 2 * ((↑2 * r ^ (2 - 1) * u1 r + r ^ 2 * u2 r) * u r + r ^ 2 * u1 r * u1 r) - 1e16 * ε * 1 ≤ s * ray V u u1 r
          rw [ray]; push_cast; /-> ⊢ s / 2 * ((2 * r ^ 1 * u1 r + r ^ 2 * u2 r) * u r + r ^ 2 * u1 r * u1 r) - 1e16 * ε * 1 ≤ s * (r ^ 2 / 2 * u1 r ^ 2 + r * V r * u r ^ 2) -/ linarith only [(mul hs (abs_le.2 (mul (res r hr) (h.bdd r hr).1))).1]
    --> this : s / 2 * (R ^ 2 * u1 R * u R) - 1e16 * ε * R - (s / 2 * (0 ^ 2 * u1 0 * u 0) - 1e16 * ε * 0) ≤ ∫ (r : ℝ) in 0..R, s * ray V u u1 r
    rw [intervalIntegral.integral_const_mul] at this
    --> this : … ≤ s * ∫ (x : ℝ) in 0..R, ray V u u1 x
    linarith only [this, (mul hs (abs_le.2 (mul wall (h.bdd R ⟨R0.le, le_rfl⟩).1))).1, mul_le_mul_of_nonneg_left R1 e0.le, e0]
  -- A tiny charge on a shell at `R` lifts the potential by `μ`, just enough for Temple's inequality.
  obtain ⟨μ, hμ, eμ⟩ : ∃ μ, |μ| ≤ 3e25 * ε ∧ ∫ r in 0..R, ray (fun r => V r + μ * r) u u1 r = 1e13 * (1e38 * ε) ^ 2 := by
    refine ⟨(1e13 * (1e38 * ε) ^ 2 - ∫ r in 0..R, ray V u u1 r) / M, ?_, ?_⟩
    --> ⊢ |(1e13 * (1e38 * ε) ^ 2 - ∫ (r : ℝ) in 0..R, ray V u u1 r) / M| ≤ 3e25 * ε
    · rw [abs_div]
      --> ⊢ |1e13 * (1e38 * ε) ^ 2 - ∫ (r : ℝ) in 0..R, ray V u u1 r| / |M| ≤ 3e25 * ε
      refine (div_le_self (abs_nonneg _) (le_abs.2 (.inl (by linarith)))).trans (abs_le.2 ?_)
      --> ⊢ -(3e25 * ε) ≤ … ∧ 1e13 * (1e38 * ε) ^ 2 - ∫ (r : ℝ) in 0..R, ray V u u1 r ≤ 3e25 * ε
      constructor <;> linarith only [mean 1 (by simp), mean (-1) (by simp), sq_nonneg ε, mul_le_mul_of_nonneg_left e1 e0.le, e0]
    --> ⊢ ∫ (r : ℝ) in 0..R, ray (fun r => V r + (1e13 * (1e38 * ε) ^ 2 - ∫ (r : ℝ) in 0..R, ray V u u1 r) / M * r) u u1 r = 1e13 * (1e38 * ε) ^ 2
    · have e (μ r) : ray (fun r => V r + μ * r) u u1 r = ray V u u1 r + μ * (r * dens u r) := by simp only [ray, dens]; /-> ⊢ r ^ 2 / 2 * u1 r ^ 2 + r * (V r + μ * r) * u r ^ 2 = r ^ 2 / 2 * u1 r ^ 2 + r * V r * u r ^ 2 + μ * (r * (r * u r ^ 2)) -/ ring
      simp only [e]
      --> ⊢ ∫ (r : ℝ) in 0..R, ray V u u1 r + … * (r * dens u r) = 1e13 * (1e38 * ε) ^ 2
      rw [intervalIntegral.integral_add ((ray_cont cV c0 c1).intervalIntegrable _ _) (Continuous.intervalIntegrable (by fun_prop) _ _),
        intervalIntegral.integral_const_mul, eM, div_mul_cancel₀ _ (by linarith), add_sub_cancel]
  have cU : Continuous fun r => V r + μ * r := by fun_prop
  have shape : Shape R fun r => V r + μ * r := fun r hr => by
    --> r : ℝ;  hr : r ∈ Icc 0 R
    --> ⊢ 0.31 * min r 3.3 - 1.001 ≤ (fun r => V r + μ * r) r ∧ (fun r => V r + μ * r) r ≤ 1
    constructor <;> linarith only [(field hr).2, mul hμ (rad hr), e1, mt2, t1]
  have hd := d1.comb (dens_shell R) μ
  --> hd : Dens fun r => (Ioc 0 R).indicator (dens u) r + μ * shell R r
  have mσ := mass_comb d1 (dens_shell R) μ
  --> mσ : (Mass fun r => (Ioc 0 R).indicator (dens u) r + μ * shell R r) = Mass ((Ioc 0 R).indicator (dens u)) + μ * Mass (shell R)
  have eP := pot_comb d1 (dens_shell R) μ
  --> eP : ∀ (a : ℝ), Pot (fun r => (Ioc 0 R).indicator (dens u) r + μ * shell R r) a = Pot ((Ioc 0 R).indicator (dens u)) a + μ * Pot (shell R) a
  set σ := fun r => (Ioc 0 R).indicator (dens u) r + μ * shell R r
  have near (a) (ha : a ≤ R) : a * Pot σ a = 1 + (V a + μ * a) := by rw [eP, mul_add, eV, (shell_pot R0 a).2.2.2 ha]; /-> ⊢ 1 + V a + a * (μ * 1) = 1 + (V a + μ * a) -/ ring
  rw [m1, shell_mass R0] at mσ
  --> mσ : Mass σ = M + μ * (R + 1 / 2)
  have z (r) (hr : r > 2e9) : σ r = 0 := by simp [σ, shell, show ¬r ≤ R by linarith, show ¬r ≤ R + 1 by linarith]
  have mass : |Mass σ - t| ≤ 1e35 * ε := by
    rw [abs_le]; /-> ⊢ -(1e35 * ε) ≤ Mass σ - t ∧ Mass σ - t ≤ 1e35 * ε -/ constructor <;> linarith only [mσ, mt1, mt2, mul hμ (rad ⟨R0.le, le_rfl⟩), abs_le.1 hμ, e0]
  refine ⟨σ, hd, z, pos1_of_rays R0 cU (hd.pot_cont.comp continuous_norm).locallyIntegrable (fun r hr => (near r hr.2).ge)
    (fun r hr => ?_) fun f f' => temple R4 R1 cU shape h.du h.du1 (fun r hr => ?_) (by linarith only [wall, e0])
      (by linarith only [e1]) eμ (by linarith only [eM, M1]), by linarith only [mass, e0], ?_⟩
  --> r : ℝ;  hr : r > R  ⊢ 1 ≤ r * Pot σ r
  · obtain ⟨s1, -, s2, -⟩ := shell_pot R0 r
    --> s1 : 0 ≤ Pot (shell R) r;  s2 : r * Pot (shell R) r ≤ R + 1
    have : |r * Pot (shell R) r| ≤ 2e9 := by rw [abs_of_nonneg (mul_nonneg (R0.trans hr).le s1)]; /-> ⊢ r * Pot (shell R) r ≤ 2e9 -/ linarith only [s2, R1]
    rw [eP, mul_add, eV, far hr.le]; /-> ⊢ 1 ≤ M + r * (μ * Pot (shell R) r) -/ linarith only [mul hμ this, M1, e1]
  --> f f' : ℝ → ℝ;  r : ℝ;  hr : r ∈ Icc 0 R
  --> ⊢ |r * (V r + μ * r) * u r - r * u1 r - r ^ 2 * u2 r / 2| ≤ 1e38 * ε
  · rw [abs_le]; /-> ⊢ -(1e38 * ε) ≤ … ∧ r * (V r + μ * r) * u r - r * u1 r - r ^ 2 * u2 r / 2 ≤ 1e38 * ε -/ constructor <;> linarith only [abs_le.1 (res r hr), mul hμ (abs_le.2 (mul (rad hr) (h.bdd r hr).2)), e0]
  --> ⊢ ∀ (N : ℕ) (l E : ℝ), 0 < l → t + 1e50 * ε ≤ l * ↑N → Low N l E → l * E ≤ -DD σ σ / 2 + (1e50 * ε) ^ 2
  intro N l E hl hN hE
  --> N : ℕ;  l E : ℝ;  hl : 0 < l;  hN : t + 1e50 * ε ≤ l * ↑N;  hE : Low N l E
  obtain ⟨f, tf, ⟨a, a0, f0⟩, f1, f2, f3⟩ := h.trial e0 (by linarith only [e1]) cU shape
  --> f : ℝ → ℝ;  tf : Test f;  a : ℝ;  a0 : a > 0;  f0 : ∀ r < a, f r = 0
  --> f1 : ∀ r ≥ R, f r = 0 ∧ deriv f r = 0;  f2 : ∀ r ∈ Icc 0 R, |dens f r - dens u r| ≤ ε
  --> f3 : ∫ (r : ℝ) in 0..R, ray (fun r => V r + μ * r) f (deriv f) r ≤ (∫ (r : ℝ) in 0..R, ray (fun r => V r + μ * r) u u1 r) + 1e13 * ε ^ 2
  have dd := tf.dens.comb hd (-1)
  --> dd : Dens fun r => dens f r + -1 * σ r
  have q1 := dd_comb tf.dens hd (-1)
  --> q1 : (DD (fun r => dens f r + -1 * σ r) fun r => dens f r + -1 * σ r) = DD (dens f) (dens f) + 2 * -1 * DD (dens f) σ + (-1) ^ 2 * DD σ σ
  have q2 := mass_comb tf.dens hd (-1)
  --> q2 : (Mass fun r => dens f r + -1 * σ r) = Mass (dens f) + -1 * Mass σ
  set d := fun r => dens f r + -1 * σ r
  have b1 (r) (hr : 0 < r) : |d r| ≤ 3e25 * ε := by
    rcases le_or_gt r R with a | a
    --> a0 : a✝ > 0;  f0 : ∀ r < a✝, f r = 0;  a : r ≤ R
    · simpa [d, σ, shell, hr, a, not_lt.2 a, sub_eq_add_neg] using (f2 r ⟨hr.le, a⟩).trans (show ε ≤ 3e25 * ε by linarith only [e0])
    --> a0 : a✝ > 0;  f0 : ∀ r < a✝, f r = 0;  a : R < r
    · by_cases b : r ≤ R + 1 <;> simp [d, σ, shell, a, not_le.2 a, dens, f1 r a.le, b] <;> linarith only [hμ, e0]
  have b2 (r) (hr : r > 2e9) : d r = 0 := by simp [d, z r hr, dens, f1 r (by linarith only [hr, R1])]
  have b3 : ∫ r in Ioi 0, |d r| ≤ 0 * 0 + 2e9 * (3e25 * ε) :=
    integral_le_steps le_rfl (by positivity) le_rfl (by positivity) (fun r hr => by simpa using b1 r hr.1)
      fun r hr => by simp [b2 r hr]
  have b4 : Mass (fun r => |d r|) ≤ 0 * 0 + 2e9 * (2e9 * (3e25 * ε)) :=
    integral_le_steps le_rfl (by positivity) le_rfl (by positivity)
      (fun r hr => by simpa using mul_le_mul hr.2 (b1 r hr.1) (abs_nonneg _) (by positivity)) fun r hr => by simp [b2 r hr]
  have b5 : Mass d ≤ Mass fun r => |d r| :=
    setIntegral_mono_on (dd.int_mul continuous_id') (dd.abs.int_mul continuous_id') measurableSet_Ioi
      fun r (hr : 0 < r) => mul_le_mul_of_nonneg_left (le_abs_self _) hr.le
  have b6 := (dd_le dd dd).trans (mul_le_mul b4 b3 (by positivity) (by positivity))
  --> b6 : DD d d ≤ (0 * 0 + 2e9 * (2e9 * (3e25 * ε))) * (0 * 0 + 2e9 * (3e25 * ε))
  have q3 : Kin f - (∫ r in Ioi 0, dens f r) + DD (dens f) σ = ∫ r in 0..R, ray (fun r => V r + μ * r) f (deriv f) r := by
    rw [Kin, DD, ← integral_sub tf.int_radial tf.dens.int,
      ← integral_add (Integrable.sub' tf.int_radial tf.dens.int) (tf.dens.int_dd hd), intervalIntegral.integral_of_le R0.le,
      ← inter_eq_right.2 Ioc_subset_Ioi_self, ← setIntegral_indicator measurableSet_Ioc]
    --> ⊢ ∫ (a : ℝ) in Ioi 0, a ^ 2 / 2 * deriv f a ^ 2 - dens f a + a * dens f a * Pot σ a = ∫ (x : ℝ) in Ioi 0, (Ioc 0 R).indicator (ray (fun r => V r + μ * r) f (deriv f)) x ∂volume
    refine setIntegral_congr_fun measurableSet_Ioi fun r hr => ?_
    --> r : ℝ;  hr : r ∈ Ioi 0
    --> ⊢ r ^ 2 / 2 * deriv f r ^ 2 - dens f r + r * dens f r * Pot σ r = (Ioc 0 R).indicator … r
    rcases le_or_gt r R with a | a
    --> a0 : a✝ > 0;  f0 : ∀ r < a✝, f r = 0;  a : r ≤ R
    · simp only [indicator_of_mem (show r ∈ Ioc 0 R from ⟨hr, a⟩), ray, dens]
      --> ⊢ r ^ 2 / 2 * deriv f r ^ 2 - r * f r ^ 2 + r * (r * f r ^ 2) * Pot σ r = r ^ 2 / 2 * deriv f r ^ 2 + r * (V r + μ * r) * f r ^ 2
      linear_combination r * f r ^ 2 * near r a
    --> a0 : a✝ > 0;  f0 : ∀ r < a✝, f r = 0;  a : R < r
    · simp [dens, f1 r a.le, not_le.2 a]
  have N0 : 0 < N := Nat.pos_of_ne_zero fun e => by rw [e] at hN; norm_num at hN; /-> e : N = 0;  hN : t + 100000000000000000000000000000000000000000000000000 * ε ≤ 0  ⊢ False -/ linarith only [hN, t0, e0]
  refine (hartree_upper' tf a0 f0 hl N0 (by linarith only [q2, b4, b5, le_of_abs_le mass, hN, e0]) hE).trans ?_
  --> ⊢ Hartree f ≤ -DD σ σ / 2 + (1e50 * ε) ^ 2
  rw [Hartree]; /-> ⊢ (Kin f - ∫ (r : ℝ) in Ioi 0, dens f r) + DD (dens f) (dens f) / 2 ≤ -DD σ σ / 2 + (1e50 * ε) ^ 2 -/ linarith only [q1, q3, b6, f3, eμ, sq_nonneg ε]

end Bos
end

/-! ## Particles can't stay far from an atom whose core is negative -/

noncomputable section
namespace Bos
open MeasureTheory Set Real Filter Topology
variable {N : ℕ}

def bracket (r : ℝ) : ℝ := √(1 + r ^ 2)

lemma bracket_pos (r : ℝ) : 0 < bracket r := by unfold bracket; positivity
lemma bracket_sq (r : ℝ) : bracket r ^ 2 = 1 + r ^ 2 := sq_sqrt (by positivity)
lemma one_le_bracket (r : ℝ) : 1 ≤ bracket r := le_sqrt_of_sq_le (by nlinarith)
lemma le_bracket (r : ℝ) : r ≤ bracket r := le_sqrt_of_sq_le (by linarith)
@[fun_prop] lemma bracket_cont : Continuous bracket := by unfold bracket; fun_prop

/-- The nuclear attraction, with its singularity absorbed by the kinetic energy. -/
def soft (r : ℝ) : ℝ := (bracket r)⁻¹ + 4 * (bracket r)⁻¹ ^ 2

lemma soft_cont : Continuous fun y : Space => soft ‖y‖ := by
  unfold soft; /-> ⊢ Continuous fun y => (bracket ‖y‖)⁻¹ + 4 * (bracket ‖y‖)⁻¹ ^ 2 -/ fun_prop (disch := exact fun _ => (bracket_pos _).ne')

lemma pos_soft : Pos1 fun y => soft ‖y‖ - ‖y‖⁻¹ := by
  have c : Continuous fun r : ℝ => 2 * r - 1 := by fun_prop
  refine pos1_of_rays one_pos c soft_cont.locallyIntegrable (fun r ⟨r0, r1⟩ => ?_) (fun r hr => ?_) fun f f' d cf => ?_
  --> r : ℝ;  x✝ : r ∈ Ioc 0 1;  r0 : 0 < r;  r1 : r ≤ 1  ⊢ 1 + (2 * r - 1) ≤ r * soft r
  · have q0 := bracket_pos r
    --> q0 : 0 < bracket r
    have : 2 ≤ soft r := by unfold soft; field_simp; /-> ⊢ 2 * bracket r ^ 2 ≤ bracket r + 4 -/ nlinarith [bracket_sq r]
    nlinarith
  --> r : ℝ;  hr : r > 1  ⊢ 1 ≤ r * soft r
  · have q0 := bracket_pos r
    --> q0 : 0 < bracket r
    unfold soft; field_simp; /-> ⊢ bracket r ^ 2 ≤ r * (bracket r + 4) -/ nlinarith [bracket_sq r, le_bracket r]
  --> f f' : ℝ → ℝ;  d : ∀ (r : ℝ), HasDerivAt f (f' r) r;  cf : Continuous f'
  --> ⊢ 0 ≤ ∫ (r : ℝ) in 0..1, ray (fun r => 2 * r - 1) f f' r
  · simpa using barta c d cf 0 0 1 zero_le_one (fun r _ => (hasDerivAt_id' r).fun_mul ((hasDerivAt_id' r).sub_const 1))
      fun r ⟨r0, r1⟩ => by linear_combination r ^ 3 / 2 * r1 + r ^ 2 / 2 * r0

/-- To prove a lower bound, it is enough to rule out approximate ground states below it. -/
lemma low_of_cone {l E : ℝ} (hl : 0 < l)
    (h : ∀ E' < E, Low N l E' → ∃ c > 0, Cone (fun x : Cfg N => Ham l x - E') fun _ => c) : Low N l E := by
  have ne : Low N l (∑ _i : Fin N, -5) := (pos_soft.sum N).mono fun x => by
    --> x : Cfg N  ⊢ ∑ i, (soft ‖x i‖ - ‖x i‖⁻¹) ≤ Ham l x - ∑ _i, -5
    have a : ∑ _i : Fin N, (-5 : ℝ) ≤ ∑ i, -soft ‖x i‖ := Finset.sum_le_sum fun i _ => by
      --> i : Fin N;  x✝ : i ∈ Finset.univ  ⊢ -5 ≤ -soft ‖x i‖
      have := inv_le_one_of_one_le₀ (one_le_bracket ‖x i‖)
      --> this : (bracket ‖x i‖)⁻¹ ≤ 1
      have := inv_pos.2 (bracket_pos ‖x i‖)
      --> this : 0 < (bracket ‖x i‖)⁻¹
      unfold soft; /-> ⊢ -5 ≤ -((bracket ‖x i‖)⁻¹ + 4 * (bracket ‖x i‖)⁻¹ ^ 2) -/ nlinarith
    have b : 0 ≤ l / 2 * ∑ i, ∑ j, ‖x i - x j‖⁻¹ := by positivity
    rw [Finset.sum_neg_distrib (f := fun i => soft ‖x i‖)] at a
    --> a : ∑ _i, -5 ≤ -∑ x_1, soft ‖x x_1‖
    rw [Ham, Finset.sum_sub_distrib]; /-> ⊢ ∑ x_1, soft ‖x x_1‖ - ∑ x_1, ‖x x_1‖⁻¹ ≤ l / 2 * ∑ i, ∑ j, ‖x i - x j‖⁻¹ - ∑ i, ‖x i‖⁻¹ - ∑ _i, -5 -/ linarith
  by_contra hn
  --> hn : ¬Low N l E  ⊢ False
  have lt (E') (h : Low N l E') : E' < E := not_le.1 fun le => hn (h.mono fun x => by linarith)
  have top : Low N l (sSup {E | Low N l E}) :=
    (pos_iff (li_ham l) _).2 fun ψ hψ => csSup_le ⟨_, ne⟩ fun E hE => (pos_iff (li_ham l) _).1 hE ψ hψ
  obtain ⟨c, hc, h⟩ := h _ (lt _ top) top
  --> c : ℝ;  hc : c > 0;  h : Cone (fun x => Ham l x - sSup {E | Low N l E}) fun x => c
  obtain ⟨κ, hκ, h⟩ := h (c / 2) (by positivity)
  --> κ : ℝ;  hκ : κ > 0
  --> h : Pos fun x => (fun x => Ham l x - sSup {E | Low N l E}) x - κ * ((fun x => c) x - c / 2)
  have := le_csSup (s := {E | Low N l E}) (a := sSup {E | Low N l E} + κ * c / 2) ⟨E, fun _ h => (lt _ h).le⟩
    (h.mono fun x => by linarith)
  --> this : sSup {E | Low N l E} + κ * c / 2 ≤ sSup {E | Low N l E}
  linarith [mul_pos hκ hc]

/-- A smooth distance from the nucleus, capped at `1 / γ`. -/
def wt (γ : ℝ) (y : Space) : ℝ := ((bracket ‖y‖)⁻¹ + γ)⁻¹

variable {γ : ℝ}

lemma wt_pos (hγ : 0 < γ) (y : Space) : 0 < wt γ y := by unfold wt bracket; /-> ⊢ 0 < ((√(1 + ‖y‖ ^ 2))⁻¹ + γ)⁻¹ -/ positivity

lemma wt_mul (hγ : 0 < γ) (y : Space) : wt γ y * ((bracket ‖y‖)⁻¹ + γ) = 1 :=
  inv_mul_cancel₀ (by unfold bracket; /-> ⊢ (√(1 + ‖y‖ ^ 2))⁻¹ + γ ≠ 0 -/ positivity)

lemma wt_sq (hγ : 0 < γ) (y : Space) : (wt γ y * (bracket ‖y‖)⁻¹) ^ 2 ≤ 1 :=
  pow_le_one₀ (mul_pos (wt_pos hγ y) (inv_pos.2 (bracket_pos _))).le (by nlinarith [wt_mul hγ y, wt_pos hγ y])

lemma agmon_wt {l E E' : ℝ} (hP : Low (N + 1) l E') (hγ : 0 < γ) (k : ℕ) (U : Space → Cfg N → ℝ) (hU : Continuous ↿U)
    (pU : ∀ y, Pos fun x => Ham l x - E - U y x) :
    Cone (fun x : Cfg (N + 1) => Ham l x - E') fun x => ∑ i, wt γ (x i) ^ (2 * k) * (wt γ (x i) ^ 2 *
      (E - E' + U (x i) (fun j => x (i.succAbove j)) - soft ‖x i‖ + l * ∑ j, ‖x i - x j‖⁻¹) - (k + 1) ^ 2 / 2) := by
  have sm : ContDiff ℝ (⊤ : ℕ∞) (wt γ) :=
    ((((contDiff_const.add (contDiff_norm_sq ℝ)).sqrt fun y => by positivity).inv fun y => by positivity).add
      contDiff_const).inv fun y => by simp only [Pi.inv_apply]; /-> y : Space  ⊢ (√(1 + ‖y‖ ^ 2))⁻¹ + γ ≠ 0 -/ positivity
  have le (y) : wt γ y ≤ γ⁻¹ := inv_anti₀ hγ (le_add_of_nonneg_left (inv_pos.2 (bracket_pos _)).le)
  have kin (y) : kin1 (fun y => wt γ y ^ (k + 1)) y ≤ wt γ y ^ (2 * k) * ((k + 1) ^ 2 / 2) := by
    have := kin1_sq (y := y) (((((((hasDerivAt_id' _).const_add 1).sqrt (by positivity)).fun_inv (by positivity)).add_const
      γ).fun_inv (by positivity)).fun_pow (k + 1))
    --> this : kin1 (fun y => ((√(1 + ‖y‖ ^ 2))⁻¹ + γ)⁻¹ ^ (k + 1)) y = 2 * (↑(k + 1) * ((√(1 + ‖y‖ ^ 2))⁻¹ + γ)⁻¹ ^ (k + 1 - 1) * (-(-(1 / (2 * √(1 + ‖y‖ ^ 2))) / √(1 + ‖y‖ ^ 2) ^ 2) / ((√(1 + ‖y‖ ^ 2))⁻¹ + γ) ^ 2)) ^ 2 * ‖y‖ ^ 2
    calc _ = wt γ y ^ (2 * k) * ((k + 1) ^ 2 / 2) * (((wt γ y * (bracket ‖y‖)⁻¹) ^ 2) ^ 2 * (‖y‖ / bracket ‖y‖) ^ 2) := by
          refine this.trans ?_
          --> ⊢ 2 * (↑(k + 1) * ((√(1 + ‖y‖ ^ 2))⁻¹ + γ)⁻¹ ^ (k + 1 - 1) * (-(-(1 / (2 * √(1 + ‖y‖ ^ 2))) / √(1 + ‖y‖ ^ 2) ^ 2) / ((√(1 + ‖y‖ ^ 2))⁻¹ + γ) ^ 2)) ^ 2 * ‖y‖ ^ 2 = …
          simp only [wt, bracket, div_eq_mul_inv, ← inv_pow, mul_inv, Nat.add_sub_cancel]
          --> ⊢ 2 * (↑(k + 1) * ((√(1 + ‖y‖ ^ 2))⁻¹ + γ)⁻¹ ^ k * (-(-(1 * (2⁻¹ * (√(1 + ‖y‖ ^ 2))⁻¹)) * (√(1 + ‖y‖ ^ 2))⁻¹ ^ 2) * ((√(1 + ‖y‖ ^ 2))⁻¹ + γ)⁻¹ ^ 2)) ^ 2 * ‖y‖ ^ 2 = ((√(1 + ‖y‖ ^ 2))⁻¹ + γ)⁻¹ ^ (2 * k) * ((↑k + 1) ^ 2 * 2⁻¹) * (((((√(1 + ‖y‖ ^ 2))⁻¹ + γ)⁻¹ * (√(1 + ‖y‖ ^ 2))⁻¹) ^ 2) ^ 2 * (‖y‖ * (√(1 + ‖y‖ ^ 2))⁻¹) ^ 2)
          generalize (√(1 + ‖y‖ ^ 2))⁻¹ = a
          --> a : ℝ
          --> ⊢ 2 * (↑(k + 1) * (a + γ)⁻¹ ^ k * (-(-(1 * (2⁻¹ * a)) * a ^ 2) * (a + γ)⁻¹ ^ 2)) ^ 2 * ‖y‖ ^ 2 = (a + γ)⁻¹ ^ (2 * k) * ((↑k + 1) ^ 2 * 2⁻¹) * ((((a + γ)⁻¹ * a) ^ 2) ^ 2 * (‖y‖ * a) ^ 2)
          generalize (a + γ)⁻¹ = b
          --> b : ℝ
          --> ⊢ 2 * (↑(k + 1) * b ^ k * (-(-(1 * (2⁻¹ * a)) * a ^ 2) * b ^ 2)) ^ 2 * ‖y‖ ^ 2 = b ^ (2 * k) * ((↑k + 1) ^ 2 * 2⁻¹) * (((b * a) ^ 2) ^ 2 * (‖y‖ * a) ^ 2)
          push_cast; /-> ⊢ 2 * ((↑k + 1) * b ^ k * …) ^ 2 * ‖y‖ ^ 2 = … -/ ring
      _ ≤ _ := mul_le_of_le_one_right (by have := wt_pos hγ y; positivity) (mul_le_one₀ (pow_le_one₀ (sq_nonneg _) (wt_sq hγ y))
          (sq_nonneg _) (pow_le_one₀ (by unfold bracket; positivity) (div_le_one_of_le₀ (le_bracket _) (bracket_pos _).le)))
  refine (agmon hP (sm.pow (k + 1)) (C := (γ⁻¹ ^ (k + 1)) ^ 2 + γ⁻¹ ^ (2 * k) * ((k + 1) ^ 2 / 2)) (by positivity)
    (fun y => ?_) (fun y => ?_) soft_cont pos_soft U hU pU).mono fun x => Finset.sum_le_sum fun i _ => ?_
  --> y : Space  ⊢ (wt γ y ^ (k + 1)) ^ 2 ≤ (γ⁻¹ ^ (k + 1)) ^ 2 + γ⁻¹ ^ (2 * k) * ((↑k + 1) ^ 2 / 2)
  · have := wt_pos hγ y
    --> this : 0 < wt γ y
    exact le_add_of_le_of_nonneg (by grw [le y]) (by positivity)
  --> y : Space
  --> ⊢ kin1 (fun x => wt γ x ^ (k + 1)) y ≤ (γ⁻¹ ^ (k + 1)) ^ 2 + γ⁻¹ ^ (2 * k) * ((↑k + 1) ^ 2 / 2)
  · have := wt_pos hγ y
    --> this : 0 < wt γ y
    exact le_add_of_nonneg_of_le (by positivity) (by grw [kin y, le y])
  --> x : Cfg (N + 1);  i : Fin (N + 1);  x✝ : i ∈ Finset.univ
  --> ⊢ … ≤ (wt γ (x i) ^ (k + 1)) ^ 2 * ((E - E' + U (x i) fun j => x (i.succAbove j)) - soft ‖x i‖ + l * ∑ j, ‖x i - x j‖⁻¹) - kin1 (fun x => wt γ x ^ (k + 1)) (x i)
  · linear_combination kin (x i)

/-- Lieb's argument, with a poor constant. It covers small `Z`, where mean-field theory doesn't apply. -/
lemma lieb {l E : ℝ} (hl : 0 < l) (hN : 44 ≤ l * N) (hE : Low N l E) : Low (N + 1) l E := by
  refine low_of_cone hl fun E' lt hP => ?_
  --> E' : ℝ;  lt : E' < E;  hP : Low (N + 1) l E'  ⊢ ∃ c > 0, Cone (fun x => Ham l x - E') fun x => c
  obtain ⟨γ, hγ, g1, g2⟩ : ∃ γ > 0, γ ≤ 1 ∧ γ * (l * (N + 1)) ≤ E - E' :=
    ⟨min 1 ((E - E') / (l * (N + 1))), lt_min one_pos (div_pos (by linarith) (by positivity)), min_le_left _ _,
      (le_div_iff₀ (by positivity)).1 (min_le_right _ _)⟩
  have pair (y z : Space) (h : y ≠ z) : wt γ y + wt γ z ≤ 4 * (wt γ y ^ 2 * (‖y - z‖⁻¹ + γ) + wt γ z ^ 2 * (‖z - y‖⁻¹ + γ)) := by
    wlog le : bracket ‖z‖ ≤ bracket ‖y‖ generalizing y z
    --> this : ∀ (y z : Space), y ≠ z → bracket ‖z‖ ≤ bracket ‖y‖ → wt γ y + wt γ z ≤ 4 * (wt γ y ^ 2 * (‖y - z‖⁻¹ + γ) + wt γ z ^ 2 * (‖z - y‖⁻¹ + γ))
    --> le : ¬bracket ‖z‖ ≤ bracket ‖y‖
    · linarith [this z y h.symm (not_le.1 le).le]
    --> le : bracket ‖z‖ ≤ bracket ‖y‖
    have p := bracket_pos ‖y‖
    --> p : 0 < bracket ‖y‖
    have q := bracket_pos ‖z‖
    --> q : 0 < bracket ‖z‖
    have a : wt γ z ≤ wt γ y := by unfold wt; /-> ⊢ ((bracket ‖z‖)⁻¹ + γ)⁻¹ ≤ ((bracket ‖y‖)⁻¹ + γ)⁻¹ -/ gcongr
    have b : (2 * bracket ‖y‖)⁻¹ ≤ ‖y - z‖⁻¹ := inv_anti₀ (norm_pos_iff.2 (sub_ne_zero.2 h))
      (by linarith [norm_sub_le y z, le_bracket ‖y‖, le_bracket ‖z‖])
    have c : 0 ≤ 2 * wt γ y ^ 2 * γ + 4 * wt γ z ^ 2 * (‖z - y‖⁻¹ + γ) := by positivity
    linear_combination a + 4 * wt γ y ^ 2 * b + c - 2 * wt γ y * wt_mul hγ y
  refine ⟨∑ _i : Fin (N + 1), 1 / 2, by positivity,
    (agmon_wt (E := E) hP hγ 0 (fun _ _ => 0) continuous_const fun _ => hE.mono (by simp)).mono_ae ?_⟩
  --> ⊢ ∀ᵐ (x : Cfg (N + 1)), ∑ _i, 1 / 2 ≤ ∑ i, wt γ (x i) ^ (2 * 0) * (wt γ (x i) ^ 2 * (E - E' + 0 - soft ‖x i‖ + l * ∑ j, ‖x i - x j‖⁻¹) - (↑0 + 1) ^ 2 / 2)
  filter_upwards [ae_distinct] with x hx
  --> x : Cfg (N + 1);  hx : ∀ (i : Fin (N + 1)), x i ≠ 0 ∧ ∀ (j : Fin (N + 1)), i ≠ j → x i ≠ x j
  have s1 : ∑ i, ∑ j, (wt γ (x i) + wt γ (x j) - if i = j then 2 * wt γ (x i) else 0) ≤
      ∑ i, ∑ j, 4 * (wt γ (x i) ^ 2 * (‖x i - x j‖⁻¹ + γ) + wt γ (x j) ^ 2 * (‖x j - x i‖⁻¹ + γ)) := by
    refine Finset.sum_le_sum fun i _ => Finset.sum_le_sum fun j _ => ?_
    --> i : Fin (N + 1);  x✝¹ : i ∈ Finset.univ;  j : Fin (N + 1);  x✝ : j ∈ Finset.univ
    --> ⊢ (wt γ (x i) + wt γ (x j) - if i = j then 2 * wt γ (x i) else 0) ≤ 4 * (wt γ (x i) ^ 2 * (‖x i - x j‖⁻¹ + γ) + wt γ (x j) ^ 2 * (‖x j - x i‖⁻¹ + γ))
    split_ifs with e
    --> e : i = j  ⊢ wt γ (x i) + wt γ (x j) - 2 * wt γ (x i) ≤ …
    · rw [e, two_mul, sub_self]; /-> ⊢ 0 ≤ 4 * (wt γ (x j) ^ 2 * (‖x j - x j‖⁻¹ + γ) + wt γ (x j) ^ 2 * (‖x j - x j‖⁻¹ + γ)) -/ positivity
    --> e : ¬i = j  ⊢ wt γ (x i) + wt γ (x j) - 0 ≤ …
    · linarith [pair _ _ ((hx i).2 j e)]
  have s2 : 0 ≤ ∑ i, l * (wt γ (x i) ^ 2 * ∑ j, (‖x i - x j‖⁻¹ + γ) - N / 4 * wt γ (x i)) := by
    obtain ⟨F, hF⟩ : ∃ F : _ → _ → ℝ, ∀ i j, ‖x i - x j‖⁻¹ + γ = F i j := ⟨_, fun _ _ => rfl⟩
    --> F : Fin (N + 1) → Fin (N + 1) → ℝ;  hF : ∀ (i j : Fin (N + 1)), ‖x i - x j‖⁻¹ + γ = F i j
    simp only [hF, ← Finset.mul_sum, Finset.sum_add_distrib, Finset.sum_sub_distrib, Finset.sum_ite_eq, Finset.mem_univ,
      if_true, Finset.sum_const, Finset.card_fin, nsmul_eq_mul] at s1 ⊢
    --> s1 : ↑(N + 1) * ∑ x_1, wt γ (x x_1) + ↑(N + 1) * ∑ x_1, wt γ (x x_1) - 2 * ∑ x_1, wt γ (x x_1) ≤ 4 * (∑ x_1, wt γ (x x_1) ^ 2 * ∑ i, F x_1 i + ∑ x_1, ∑ x_2, wt γ (x x_2) ^ 2 * F x_2 x_1)
    --> ⊢ 0 ≤ l * (∑ x_1, wt γ (x x_1) ^ 2 * ∑ x, F x_1 x - ↑N / 4 * ∑ i, wt γ (x i))
    rw [Finset.sum_comm] at s1
    --> s1 : … ≤ 4 * (… + ∑ y, ∑ x_1, wt γ (x y) ^ 2 * F y x_1)
    simp only [← Finset.mul_sum, Nat.cast_succ] at s1
    --> s1 : (↑N + 1) * ∑ x_1, wt γ (x x_1) + (↑N + 1) * ∑ x_1, wt γ (x x_1) - 2 * ∑ x_1, wt γ (x x_1) ≤ 4 * (… + ∑ x_1, wt γ (x x_1) ^ 2 * ∑ i, F x_1 i)
    exact mul_nonneg hl.le (by linarith)
  refine (le_add_of_nonneg_right s2).trans ?_
  --> ⊢ ∑ _i, 1 / 2 + ∑ i, l * (wt γ (x i) ^ 2 * ∑ j, (‖x i - x j‖⁻¹ + γ) - ↑N / 4 * wt γ (x i)) ≤ …
  rw [← Finset.sum_add_distrib]
  --> ⊢ ∑ x_1, (1 / 2 + l * (wt γ (x x_1) ^ 2 * ∑ j, (‖x x_1 - x j‖⁻¹ + γ) - ↑N / 4 * wt γ (x x_1))) ≤ …
  refine Finset.sum_le_sum fun i _ => ?_
  --> i : Fin (N + 1);  x✝ : i ∈ Finset.univ
  --> ⊢ 1 / 2 + l * (wt γ (x i) ^ 2 * ∑ j, (‖x i - x j‖⁻¹ + γ) - ↑N / 4 * wt γ (x i)) ≤ …
  have w0 := wt_pos hγ (x i)
  --> w0 : 0 < wt γ (x i)
  have w1 := wt_mul hγ (x i)
  --> w1 : wt γ (x i) * ((bracket ‖x i‖)⁻¹ + γ) = 1
  have w2 : 1 / 2 ≤ wt γ (x i) := by nlinarith [inv_le_one_of_one_le₀ (one_le_bracket ‖x i‖)]
  simp only [Finset.sum_add_distrib, Finset.sum_const, Finset.card_fin, nsmul_eq_mul, soft]
  --> ⊢ 1 / 2 + l * (wt γ (x i) ^ 2 * (∑ x_1, ‖x i - x x_1‖⁻¹ + ↑(N + 1) * γ) - ↑N / 4 * wt γ (x i)) ≤ wt γ (x i) ^ (2 * 0) * (wt γ (x i) ^ 2 * (E - E' + 0 - ((bracket ‖x i‖)⁻¹ + 4 * (bracket ‖x i‖)⁻¹ ^ 2) + l * ∑ x_1, ‖x i - x x_1‖⁻¹) - (↑0 + 1) ^ 2 / 2)
  push_cast
  --> ⊢ 1 / 2 + l * (wt γ (x i) ^ 2 * (∑ x_1, ‖x i - x x_1‖⁻¹ + (↑N + 1) * γ) - ↑N / 4 * wt γ (x i)) ≤ wt γ (x i) ^ 0 * (… - (0 + 1) ^ 2 / 2)
  linear_combination wt γ (x i) ^ 2 * (g2 + hγ.le) + wt γ (x i) * w1 + 4 * wt_sq hγ (x i) + wt γ (x i) / 4 * hN + 10 * w2

/-- If a core of fewer than `1.19 Z` particles costs energy, then hardly any particle is far away. -/
lemma tight {l E E' : ℝ} (hl : 0 < l) (l1 : l ≤ 1e-12) (hE : Low N l E) (hP : Low (N + 1) l E') (lt : E' < E)
    (core : Pos fun x : Cfg N => Ham l x - E - 1e-12 * (1.19 / l - ∑ j, Pot (shell 2e9) ‖x j‖)) {k : ℕ} (hk : k ≤ 100000) :
    Cone (fun x : Cfg (N + 1) => Ham l x - E') fun x => ∑ i, (1 - (1 / 10) ^ (2 * k) - Pot (shell 2e12) ‖x i‖) := by
  obtain ⟨γ, hγ, g1, g2⟩ : ∃ γ > 0, γ ≤ 5e-13 ∧ γ ≤ E - E' :=
    ⟨min 5e-13 (E - E'), lt_min (by norm_num) (by linarith), min_le_left _ _, min_le_right _ _⟩
  have cp := (dens_shell 2e9).pot_cont
  --> cp : Continuous (Pot (shell 2e9))
  refine Cone.cancel (c := 1e10 * 1e12 ^ (2 * k)) (by positivity) ((agmon_wt (E := E) hP hγ k
    (fun y x => (1.19 - l * ∑ j, Pot (shell 2e9) ‖x j‖) / (3e9 + ‖y‖)) ?_ fun y => ?_).mono_ae ?_)
  --> ⊢ Continuous ↿fun y x => (1.19 - l * ∑ j, Pot (shell 2e9) ‖x j‖) / (3e9 + ‖y‖)
  · exact Continuous.div (by fun_prop) (by fun_prop) fun p => by positivity
  --> y : Space  ⊢ Pos fun x => Ham l x - E - (1.19 - l * ∑ j, Pot (shell 2e9) ‖x j‖) / (3e9 + ‖y‖)
  · refine (core.convex hE (a := 1e12 * l / (3e9 + ‖y‖)) (by positivity)
      (div_le_one_of_le₀ (by linarith [norm_nonneg y]) (by positivity))).mono fun x => le_of_eq ?_
    --> x : Cfg N
    --> ⊢ 1e12 * l / (3e9 + ‖y‖) * (Ham l x - E - 1e-12 * (1.19 / l - ∑ j, Pot (shell 2e9) ‖x j‖)) + (1 - 1e12 * l / (3e9 + ‖y‖)) * (Ham l x - E) = …
    field_simp; /-> ⊢ 1e12 * (l * (Ham l x - E) - 1e-12 * …) + (Ham l x - E) * (3e9 + ‖y‖ - 1e12 * l) = (3e9 + ‖y‖) * (Ham l x - E) - (1.19 - l * ∑ j, Pot (shell 2e9) ‖x j‖) -/ ring
  --> ⊢ ∀ᵐ (x : Cfg (N + 1)), 1e10 * 1e12 ^ (2 * k) * … ≤ ∑ i, wt γ (x i) ^ (2 * k) * (wt γ (x i) ^ 2 * (E - E' + (1.19 - l * ∑ j, Pot (shell 2e9) ‖(fun j => x (i.succAbove j)) j‖) / (3e9 + ‖x i‖) - soft ‖x i‖ + l * ∑ j, ‖x i - x j‖⁻¹) - (↑k + 1) ^ 2 / 2)
  filter_upwards [ae_distinct] with x hx
  --> x : Cfg (N + 1);  hx : ∀ (i : Fin (N + 1)), x i ≠ 0 ∧ ∀ (j : Fin (N + 1)), i ≠ j → x i ≠ x j
  --> ⊢ … ≤ ∑ i, wt γ (x i) ^ (2 * k) * (wt γ (x i) ^ 2 * (E - E' + (1.19 - l * ∑ j, Pot (shell 2e9) ‖x (i.succAbove j)‖) / (3e9 + ‖x i‖) - soft ‖x i‖ + l * ∑ j, ‖x i - x j‖⁻¹) - (↑k + 1) ^ 2 / 2)
  rw [Finset.mul_sum]
  --> ⊢ ∑ i, 1e10 * 1e12 ^ (2 * k) * … ≤ …
  refine Finset.sum_le_sum fun i _ => ?_
  --> i : Fin (N + 1);  x✝ : i ∈ Finset.univ
  --> ⊢ 1e10 * 1e12 ^ (2 * k) * (1 - (1 / 10) ^ (2 * k) - Pot (shell 2e12) ‖x i‖) ≤ wt γ (x i) ^ (2 * k) * (wt γ (x i) ^ 2 * (E - E' + (1.19 - l * ∑ j, Pot (shell 2e9) ‖x (i.succAbove j)‖) / (3e9 + ‖x i‖) - soft ‖x i‖ + l * ∑ j, ‖x i - x j‖⁻¹) - (↑k + 1) ^ 2 / 2)
  have rep : (∑ j, Pot (shell 2e9) ‖x (i.succAbove j)‖) / (3e9 + ‖x i‖) ≤ ∑ j, ‖x i - x j‖⁻¹ := by
    rw [Fin.sum_univ_succAbove _ i, Finset.sum_div]
    --> ⊢ ∑ i_1, Pot (shell 2e9) ‖x (i.succAbove i_1)‖ / (3e9 + ‖x i‖) ≤ ‖x i - x i‖⁻¹ + ∑ i_1, ‖x i - x (i.succAbove i_1)‖⁻¹
    refine le_add_of_nonneg_of_le (by positivity) (Finset.sum_le_sum fun j _ => ?_)
    --> j : Fin N;  x✝ : j ∈ Finset.univ
    --> ⊢ Pot (shell 2e9) ‖x (i.succAbove j)‖ / (3e9 + ‖x i‖) ≤ ‖x i - x (i.succAbove j)‖⁻¹
    obtain ⟨a, b, c, -⟩ := shell_pot (R := 2e9) (by norm_num) ‖x (i.succAbove j)‖
    --> a : 0 ≤ Pot (shell 2e9) ‖x (i.succAbove j)‖;  b : Pot (shell 2e9) ‖x (i.succAbove j)‖ ≤ 1
    --> c : ‖x (i.succAbove j)‖ * Pot (shell 2e9) ‖x (i.succAbove j)‖ ≤ 2e9 + 1
    rw [← one_div, div_le_div_iff₀ (by positivity) (norm_pos_iff.2 (sub_ne_zero.2 ((hx i).2 _ (Fin.ne_succAbove i j))))]
    --> ⊢ Pot (shell 2e9) ‖x (i.succAbove j)‖ * ‖x i - x (i.succAbove j)‖ ≤ 1 * (3e9 + ‖x i‖)
    nlinarith [norm_sub_le (x i) (x (i.succAbove j)), norm_nonneg (x i)]
  have q0 := bracket_pos ‖x i‖
  --> q0 : 0 < bracket ‖x i‖
  have q1 := le_bracket ‖x i‖
  --> q1 : ‖x i‖ ≤ bracket ‖x i‖
  have w0 := wt_pos hγ (x i)
  --> w0 : 0 < wt γ (x i)
  have w1 := wt_mul hγ (x i)
  --> w1 : wt γ (x i) * ((bracket ‖x i‖)⁻¹ + γ) = 1
  have far : (bracket ‖x i‖)⁻¹ - 3e9 * (bracket ‖x i‖)⁻¹ ^ 2 ≤ (3e9 + ‖x i‖)⁻¹ :=
    le_trans (b := (3e9 + bracket ‖x i‖)⁻¹) (by field_simp; linarith) (by gcongr)
  have k1 : ((k : ℝ) + 1) ^ 2 ≤ (100000 + 1) ^ 2 := by gcongr; /-> ⊢ ↑k ≤ 100000 -/ exact_mod_cast hk
  refine le_trans (b := wt γ (x i) ^ (2 * k) * (0.19 * wt γ (x i) - 1e10)) ?_ (mul_le_mul_of_nonneg_left ?_ (by positivity))
  --> ⊢ … ≤ wt γ (x i) ^ (2 * k) * (0.19 * wt γ (x i) - 1e10)
  · have e : (1e12 : ℝ) ^ (2 * k) * (1 / 10) ^ (2 * k) = 1e11 ^ (2 * k) := by rw [← mul_pow]; /-> ⊢ (1e12 * (1 / 10)) ^ (2 * k) = 1e11 ^ (2 * k) -/ norm_num
    obtain ⟨a, -, -, b⟩ := shell_pot (R := 2e12) (by norm_num) ‖x i‖
    --> a : 0 ≤ Pot (shell 2e12) ‖x i‖;  b : ‖x i‖ ≤ 2e12 → Pot (shell 2e12) ‖x i‖ = 1
    have p0 : 0 < wt γ (x i) ^ (2 * k) := by positivity
    have p1 : (0 : ℝ) < 1e11 ^ (2 * k) := by positivity
    have p2 : (0 : ℝ) < 1e12 ^ (2 * k) := by positivity
    rw [show 1e10 * 1e12 ^ (2 * k) * (1 - (1 / 10) ^ (2 * k) - Pot (shell 2e12) ‖x i‖) =
      1e10 * (1e12 ^ (2 * k) * (1 - Pot (shell 2e12) ‖x i‖) - 1e11 ^ (2 * k)) by rw [← e]; /-> ⊢ … = 1e10 * (… - 1e12 ^ (2 * k) * (1 / 10) ^ (2 * k)) -/ ring]
    --> ⊢ 1e10 * (1e12 ^ (2 * k) * (1 - Pot (shell 2e12) ‖x i‖) - 1e11 ^ (2 * k)) ≤ …
    have m1 (h : wt γ (x i) ≤ 1e11) := pow_le_pow_left₀ w0.le h (2 * k)
    --> m1 : wt γ (x i) ≤ 1e11 → wt γ (x i) ^ (2 * k) ≤ 1e11 ^ (2 * k)
    have m2 (h : 1e12 ≤ wt γ (x i)) := pow_le_pow_left₀ (by norm_num) h (2 * k)
    --> m2 : 1e12 ≤ wt γ (x i) → 1e12 ^ (2 * k) ≤ wt γ (x i) ^ (2 * k)
    generalize (1e11 : ℝ) ^ (2 * k) = A, (1e12 : ℝ) ^ (2 * k) = B, wt γ (x i) ^ (2 * k) = S at p0 p1 p2 m1 m2 ⊢
    --> A B S : ℝ;  p0 : 0 < S;  p1 : 0 < A;  p2 : 0 < B;  m1 : wt γ (x i) ≤ 1e11 → S ≤ A
    --> m2 : 1e12 ≤ wt γ (x i) → B ≤ S
    --> ⊢ 1e10 * (B * (1 - Pot (shell 2e12) ‖x i‖) - A) ≤ S * (0.19 * wt γ (x i) - 1e10)
    rcases le_total ‖x i‖ 2e12 with h | h
    --> h : ‖x i‖ ≤ 2e12
    · rw [b h]
      --> ⊢ 1e10 * (B * (1 - 1) - A) ≤ S * (0.19 * wt γ (x i) - 1e10)
      rcases le_total (wt γ (x i)) 1e11 with g | g
      --> g : wt γ (x i) ≤ 1e11
      · linarith [m1 g, mul_pos p0 w0]
      --> g : 1e11 ≤ wt γ (x i)
      · linarith [mul_le_mul_of_nonneg_left g p0.le]
    --> h : 2e12 ≤ ‖x i‖
    · have g : 1e12 ≤ wt γ (x i) := le_trans (b := (2e12⁻¹ + 5e-13)⁻¹) (by norm_num) (by unfold wt; gcongr; /-> ⊢ 2e12 ≤ bracket ‖x i‖ -/ linarith)
      linarith [m2 g, mul_le_mul_of_nonneg_left g p0.le, mul_nonneg p2.le a]
  --> ⊢ 0.19 * wt γ (x i) - 1e10 ≤ … - (↑k + 1) ^ 2 / 2
  · unfold soft
    --> ⊢ 0.19 * wt γ (x i) - 1e10 ≤ wt γ (x i) ^ 2 * (… - ((bracket ‖x i‖)⁻¹ + 4 * (bracket ‖x i‖)⁻¹ ^ 2) + l * ∑ j, ‖x i - x j‖⁻¹) - (↑k + 1) ^ 2 / 2
    linear_combination wt γ (x i) ^ 2 * (l * rep + g2 + 1.19 * far + 0.81 * hγ.le) - 0.19 * wt γ (x i) * w1 +
      (1.19 * 3e9 + 4) * wt_sq hγ (x i) + (1 / 2) * k1

/-! ## The critical charge -/

variable {t ε : ℝ} {m : ℝ → ℝ}

/-- The many-body lower bound, tilted by `η` times the number of particles within `R`. -/
lemma Cert.lower (h : Cert t ε m) (e0 : 0 < ε) {R : ℝ} (hR : 2e9 ≤ R) (η : ℝ) : ∀ᶠ N : ℕ in atTop, ∀ l > 0, l * N ≤ (50 : ℝ) →
    Pos fun x : Cfg N => Ham l x - η * ∑ i, Pot (shell R) ‖x i‖ + (DD m m / 2 + η * Mass m + η ^ 2 * R + ε ^ 2) / l := by
  have R0 : 0 < R := by linarith
  obtain ⟨K, K0, hK⟩ := (h.dens.comb (dens_shell R) η).onsager
  --> K : ℝ;  K0 : K > 0
  --> hK : ∀ s > 0, ∀ (N : ℕ), ∀ᵐ (x : Cfg N), ∑ i, Pot (fun r => m r + η * shell R r) ‖x i‖ - (DD (fun r => m r + η * shell R r) fun r => m r + η * shell R r) / 2 / s ^ 2 - ↑N * (K * s) ≤ s ^ 2 / 2 * ∑ i, ∑ j, ‖x i - x j‖⁻¹
  filter_upwards [tendsto_natCast_atTop_atTop.eventually_gt_atTop (50 / (ε ^ 2 / (50 * K)) ^ 2)] with N hN l hl lN
  --> N : ℕ;  hN : 50 / (ε ^ 2 / (50 * K)) ^ 2 < ↑N;  l : ℝ;  hl : l > 0;  lN : l * ↑N ≤ 50
  obtain ⟨s, hs, rfl⟩ : ∃ s > 0, s ^ 2 = l := ⟨√l, sqrt_pos.2 hl, sq_sqrt hl.le⟩
  --> ⊢ Pos fun x => Ham (s ^ 2) x - η * ∑ i, Pot (shell R) ‖x i‖ + … / s ^ 2
  have small : s ≤ ε ^ 2 / (50 * K) := by
    rw [div_lt_iff₀' (by positivity)] at hN
    --> hN : 50 < (ε ^ 2 / (50 * K)) ^ 2 * ↑N
    exact (lt_of_pow_lt_pow_left₀ 2 (by positivity) (lt_of_mul_lt_mul_right (lN.trans_lt hN) N.cast_nonneg)).le
  rw [le_div_iff₀ (by positivity)] at small
  --> small : s * (50 * K) ≤ ε ^ 2
  have err : N * (K * s) ≤ ε ^ 2 / s ^ 2 := by
    rw [le_div_iff₀ hl]; /-> ⊢ ↑N * (K * s) * s ^ 2 ≤ ε ^ 2 -/ linear_combination small + K * s * lN
  refine (h.pos.sum N).mono_ae ?_
  --> ⊢ ∀ᵐ (x : Cfg N), ∑ i, (Pot m ‖x i‖ - ‖x i‖⁻¹) ≤ …
  filter_upwards [hK s hs N] with x hx
  --> x : Cfg N
  --> hx : ∑ i, Pot (fun r => m r + η * shell R r) ‖x i‖ - (DD (fun r => m r + η * shell R r) fun r => m r + η * shell R r) / 2 / s ^ 2 - ↑N * (K * s) ≤ s ^ 2 / 2 * ∑ i, ∑ j, ‖x i - x j‖⁻¹
  simp only [pot_comb h.dens (dens_shell R), dd_comb h.dens (dens_shell R), Finset.sum_add_distrib, ← Finset.mul_sum,
    shell_cross R0 fun r hr => h.supp r (hR.trans_lt hr)] at hx
  --> hx : ∑ x_1, Pot m ‖x x_1‖ + η * ∑ i, Pot (shell R) ‖x i‖ - (DD m m + 2 * η * Mass m + η ^ 2 * DD (shell R) (shell R)) / 2 / s ^ 2 - ↑N * (K * s) ≤ s ^ 2 / 2 * ∑ i, ∑ j, ‖x i - x j‖⁻¹
  have self : DD (shell R) (shell R) ≤ 2 * R := by linarith [shell_self R0]
  rw [Ham, Finset.sum_sub_distrib]
  --> ⊢ ∑ x_1, Pot m ‖x x_1‖ - ∑ x_1, ‖x x_1‖⁻¹ ≤ s ^ 2 / 2 * ∑ i, ∑ j, ‖x i - x j‖⁻¹ - ∑ i, ‖x i‖⁻¹ - η * ∑ i, Pot (shell R) ‖x i‖ + …
  linear_combination hx + err + η ^ 2 / 2 / s ^ 2 * self

theorem Cert.claim (h : Cert t ε m) (e0 : 0 < ε) (e1 : ε ≤ 1e-20) (ht : 1.2 ≤ t) {k : ℕ} (hk : k ≤ 100000)
    (ek : (1 / 10) ^ k ≤ ε) {b : ℝ} (hb : b * (t + 1e14 * ε) ≤ 1) : Claim b := by
  filter_upwards [h.lower e0 le_rfl (-1e-12), (tendsto_add_atTop_nat 1).eventually (h.lower e0 (R := 2e12) (by norm_num) ε),
    tendsto_natCast_atTop_atTop.eventually_ge_atTop (44e12 : ℝ)] with N low1 low2 big Z hZ hb'
  --> N : ℕ
  --> low1 : ∀ l > 0, l * ↑N ≤ 50 → Pos fun x => Ham l x - -1e-12 * ∑ i, Pot (shell 2e9) ‖x i‖ + (DD m m / 2 + -1e-12 * Mass m + (-1e-12) ^ 2 * 2e9 + ε ^ 2) / l
  --> low2 : ∀ l > 0, l * ↑(N + 1) ≤ 50 → Pos fun x => Ham l x - ε * ∑ i, Pot (shell 2e12) ‖x i‖ + (DD m m / 2 + ε * Mass m + ε ^ 2 * 2e12 + ε ^ 2) / l
  --> big : 44e12 ≤ ↑N;  Z : ℝ;  hZ : 0 < Z;  hb' : Z ≤ b * ↑N  ⊢ ExtraBosonUnbound N Z
  rw [unbound_iff hZ]
  --> ⊢ ∀ (E : ℝ), Low N Z⁻¹ E → Low (N + 1) Z⁻¹ E
  have lN : t + 1e14 * ε ≤ Z⁻¹ * N := by
    have : 0 < t + 1e14 * ε := by positivity
    rw [le_inv_mul_iff₀ hZ]; /-> ⊢ Z * (t + 1e14 * ε) ≤ ↑N -/ linear_combination (t + 1e14 * ε) * hb' + (N : ℝ) * hb
  have hl := inv_pos.2 hZ
  --> hl : 0 < Z⁻¹
  generalize Z⁻¹ = l at *
  --> l : ℝ;  lN : t + 1e14 * ε ≤ l * ↑N;  hl : 0 < l  ⊢ ∀ (E : ℝ), Low N l E → Low (N + 1) l E
  intro E hE
  --> E : ℝ;  hE : Low N l E
  rcases le_total 44 (l * N) with c | c
  --> c : 44 ≤ l * ↑N
  · exact lieb hl c hE
  --> c : l * ↑N ≤ 44
  have l1 : l ≤ 1e-12 := by nlinarith
  have up := h.upper N l E hl (by linarith) hE
  --> up : l * E ≤ -DD m m / 2 + ε ^ 2
  obtain ⟨m1, m2⟩ := abs_le.1 h.mass
  --> m1 : -ε ≤ Mass m - t;  m2 : Mass m - t ≤ ε
  have inv := mul_inv_cancel₀ hl.ne'
  --> inv : l * l⁻¹ = 1
  refine low_of_cone hl fun E' lt hP => ?_
  --> E' : ℝ;  lt : E' < E;  hP : Low (N + 1) l E'  ⊢ ∃ c > 0, Cone (fun x => Ham l x - E') fun x => c
  have c1 := tight hl l1 hE hP lt ((low1 l hl (by linarith)).mono fun x => by
    --> x : Cfg N
    --> ⊢ Ham l x - -1e-12 * ∑ i, Pot (shell 2e9) ‖x i‖ + (DD m m / 2 + -1e-12 * Mass m + (-1e-12) ^ 2 * 2e9 + ε ^ 2) / l ≤ Ham l x - E - 1e-12 * (1.19 / l - ∑ j, Pot (shell 2e9) ‖x j‖)
    have : DD m m / 2 + -1e-12 * Mass m + (-1e-12) ^ 2 * 2e9 + ε ^ 2 ≤ -(l * E) - 1.19e-12 := by nlinarith
    linear_combination l⁻¹ * this - E * inv) hk
  --> c1 : Cone (fun x => Ham l x - E') fun x => ∑ i, (1 - (1 / 10) ^ (2 * k) - Pot (shell 2e12) ‖x i‖)
  have c2 : Cone (fun x : Cfg (N + 1) => Ham l x - E') fun x => ∑ i, Pot (shell 2e12) ‖x i‖ - (t + 3e12 * ε) / l :=
    .cancel e0 (.of_pos ((low2 l hl (by push_cast; linarith)).mono fun x => by
      --> x : Cfg (N + 1)
      --> ⊢ Ham l x - ε * ∑ i, Pot (shell 2e12) ‖x i‖ + (DD m m / 2 + ε * Mass m + ε ^ 2 * 2e12 + ε ^ 2) / l ≤ Ham l x - E' - ε * (∑ i, Pot (shell 2e12) ‖x i‖ - (t + 3e12 * ε) / l)
      have : DD m m / 2 + ε * Mass m + ε ^ 2 * 2e12 + ε ^ 2 ≤ -(l * E) + ε * (t + 3e12 * ε) := by nlinarith
      linear_combination l⁻¹ * this - E * inv + lt.le))
  refine ⟨(N + 1) * (1 - ε) - (t + 3e12 * ε) / l, ?_, (c1.add c2).mono fun x => ?_⟩
  --> ⊢ (↑N + 1) * (1 - ε) - (t + 3e12 * ε) / l > 0
  · rw [gt_iff_lt, sub_pos, div_lt_iff₀ hl]; /-> ⊢ t + 3e12 * ε < (↑N + 1) * (1 - ε) * l -/ nlinarith
  --> x : Cfg (N + 1)
  --> ⊢ (↑N + 1) * (1 - ε) - (t + 3e12 * ε) / l ≤ ∑ i, (1 - (1 / 10) ^ (2 * k) - Pot (shell 2e12) ‖x i‖) + (∑ i, Pot (shell 2e12) ‖x i‖ - (t + 3e12 * ε) / l)
  · have : (1 / 10) ^ (2 * k) ≤ ε := (pow_le_pow_of_le_one (by norm_num) (by norm_num) (by omega)).trans ek
    simp only [Finset.sum_sub_distrib, Finset.sum_const, Finset.card_fin, nsmul_eq_mul, Nat.cast_succ]
    --> ⊢ … ≤ (↑N + 1) * 1 - (↑N + 1) * (1 / 10) ^ (2 * k) - ∑ x_1, Pot (shell 2e12) ‖x x_1‖ + (∑ x_1, Pot (shell 2e12) ‖x x_1‖ - (t + 3e12 * ε) / l)
    linear_combination ((N : ℝ) + 1) * this

theorem Cert.not_claim (h : Cert t ε m) (e0 : 0 < ε) (e1 : ε ≤ 1e-20) (ht : 1.2 ≤ t) (ht' : t ≤ 1.3) {b : ℝ}
    (hb : 1 ≤ b * (t - 1e14 * ε)) : ¬Claim b := by
  intro claim
  --> claim : Claim b  ⊢ False
  obtain ⟨N, claim, low, N0⟩ := ((eventually_forall_ge_atTop.2 claim).and ((h.lower e0 le_rfl (-ε)).and (eventually_gt_atTop 0))).exists
  --> N : ℕ;  claim : ∀ (y : ℕ), N ≤ y → ∀ (Z : ℝ), 0 < Z → Z ≤ b * ↑y → ExtraBosonUnbound y Z
  --> low : ∀ l > 0, l * ↑N ≤ 50 → Pos fun x => Ham l x - -ε * ∑ i, Pot (shell 2e9) ‖x i‖ + (DD m m / 2 + -ε * Mass m + (-ε) ^ 2 * 2e9 + ε ^ 2) / l
  --> N0 : 0 < N
  have t0 : 0 < t - 1e14 * ε := by linarith
  have b0 : 0 < b := pos_of_mul_pos_left (one_pos.trans_le hb) t0.le
  obtain ⟨Z, hZ, lN⟩ : ∃ Z > 0, Z⁻¹ * N = t - 1e14 * ε := ⟨N / (t - 1e14 * ε), by positivity, by field_simp⟩
  have Zb : Z ≤ b * N := by rwa [← lN, mul_left_comm, le_inv_mul_iff₀ hZ, mul_one] at hb
  have step (n) (hn : N ≤ n) := (unbound_iff hZ).1 (claim n hn Z hZ (Zb.trans (by gcongr)))
  --> step : ∀ (n : ℕ), N ≤ n → ∀ (E : ℝ), Low n Z⁻¹ E → Low (n + 1) Z⁻¹ E
  have hl := inv_pos.2 hZ
  --> hl : 0 < Z⁻¹
  generalize Z⁻¹ = l at *
  --> l : ℝ;  lN : l * ↑N = t - 1e14 * ε;  step : ∀ (n : ℕ), N ≤ n → ∀ (E : ℝ), Low n l E → Low (n + 1) l E
  --> hl : 0 < l
  obtain ⟨m1, m2⟩ := abs_le.1 h.mass
  --> m1 : -ε ≤ Mass m - t;  m2 : Mass m - t ≤ ε
  have all : ∀ n ≥ N, Low n l ((-DD m m / 2 + 2 * ε ^ 2) / l) := by
    refine Nat.le_induction ((low l hl (by linarith)).mono fun x => ?_) fun n hn => step n hn _
    --> x : Cfg N
    --> ⊢ Ham l x - -ε * ∑ i, Pot (shell 2e9) ‖x i‖ + (DD m m / 2 + -ε * Mass m + (-ε) ^ 2 * 2e9 + ε ^ 2) / l ≤ Ham l x - (-DD m m / 2 + 2 * ε ^ 2) / l
    have a := Finset.sum_le_sum fun i (_ : i ∈ Finset.univ) => (shell_pot (R := 2e9) (by norm_num) ‖x i‖).2.1
    --> a : ∑ i, Pot (shell 2e9) ‖x i‖ ≤ ∑ i, 1
    simp only [Finset.sum_const, Finset.card_fin, nsmul_eq_mul] at a
    --> a : ∑ i, Pot (shell 2e9) ‖x i‖ ≤ ↑N * 1
    have c : l * N + ε * (2e9 + 3) ≤ Mass m := by linarith
    linear_combination ε * a + ε / l * c - ε * N * mul_inv_cancel₀ hl.ne'
  obtain ⟨n, n1, n2⟩ := ((eventually_ge_atTop N).and (tendsto_natCast_atTop_atTop.eventually_ge_atTop ((t + ε) / l))).exists
  --> n : ℕ;  n1 : N ≤ n;  n2 : (t + ε) / l ≤ ↑n
  have := h.upper n l _ hl ((div_le_iff₀' hl).1 n2) (all n n1)
  --> this : l * ((-DD m m / 2 + 2 * ε ^ 2) / l) ≤ -DD m m / 2 + ε ^ 2
  rw [mul_div_cancel₀ _ hl.ne'] at this
  --> this : -DD m m / 2 + 2 * ε ^ 2 ≤ -DD m m / 2 + ε ^ 2
  linarith [pow_pos e0 2]

end Bos
end

/-! ## From pieces that nearly join to one polynomial approximate solution -/

noncomputable section
namespace Bos
open Set Real Polynomial

structure Mesh (J : ℕ) (a : ℕ → ℝ) : Prop where
  few : J < 100
  zero : a 0 = 0
  lt : ∀ j ≤ J, a j ≤ a (j + 1)
  le : a (J + 1) ≤ 1e9

variable {J : ℕ} {a : ℕ → ℝ} {δ ε : ℝ}

lemma Mesh.mono (h : Mesh J a) {i j : ℕ} (ij : i ≤ j) (hj : j ≤ J + 1) : a i ≤ a j := by
  induction j, ij using Nat.le_induction with
  --> hj : i ≤ J + 1  ⊢ a i ≤ a i
  | base => rfl
  --> ih : j ≤ J + 1 → a i ≤ a j;  hj : j + 1 ≤ J + 1  ⊢ a i ≤ a (j + 1)
  | succ j _ ih => exact (ih (by omega)).trans (h.lt j (by omega))

lemma Mesh.range (h : Mesh J a) {j : ℕ} (hj : j ≤ J) {r : ℝ} (hr : r ∈ Icc (a j) (a (j + 1))) : 0 ≤ r ∧ r ≤ 1e9 :=
  ⟨h.zero.ge.trans ((h.mono j.zero_le (by omega)).trans hr.1), hr.2.trans ((h.mono (by omega) le_rfl).trans h.le)⟩

lemma cover (a : ℕ → ℝ) (J : ℕ) {r : ℝ} (hr : r ∈ Icc (a 0) (a (J + 1))) : ∃ j ≤ J, r ∈ Icc (a j) (a (j + 1)) := by
  induction J with
  --> hr : r ∈ Icc (a 0) (a (0 + 1))  ⊢ ∃ j ≤ 0, r ∈ Icc (a j) (a (j + 1))
  | zero => exact ⟨0, le_rfl, hr⟩
  | succ J ih =>
    --> ih : r ∈ Icc (a 0) (a (J + 1)) → ∃ j ≤ J, r ∈ Icc (a j) (a (j + 1))
    --> hr : r ∈ Icc (a 0) (a (J + 1 + 1))  ⊢ ∃ j ≤ J + 1, r ∈ Icc (a j) (a (j + 1))
    rcases le_total r (a (J + 1)) with h | h
    --> h : r ≤ a (J + 1)
    · exact (ih ⟨hr.1, h⟩).imp fun j hj => ⟨by omega, hj.2⟩
    --> h : a (J + 1) ≤ r
    · exact ⟨_, le_rfl, h, hr.2⟩

def Near (J : ℕ) (a : ℕ → ℝ) (F : ℝ → ℝ) (p : ℕ → ℝ → ℝ) (ε : ℝ) : Prop :=
  ∀ j ≤ J, ∀ r ∈ Icc (a j) (a (j + 1)), |F r - p j r| ≤ ε

def Joins (J : ℕ) (a : ℕ → ℝ) (p : ℕ → ℝ → ℝ) (δ : ℝ) : Prop := ∀ j < J, |p (j + 1) (a (j + 1)) - p j (a (j + 1))| ≤ δ

lemma Mesh.smooth (h : Mesh J a) (d0 : 0 < δ) {p : ℕ → ℝ → ℝ} (hp : ∀ j ≤ J, ∀ r ≥ a j, ContinuousAt (p j) r) (hj : Joins J a p δ) :
    ∃ F : ℝ[X], Near J a (fun r => F.eval r) p (100 * δ) := by
  have cp (j) (hj : j ≤ J) : Continuous fun r => p j (max r (a j)) :=
    continuous_iff_continuousAt.2 fun r => (hp j hj _ (le_max_right r _)).comp (f := fun r => max r (a j)) (by fun_prop)
  have key (n) (hn : n ≤ J) : ∃ F, Continuous F ∧ Near n a F p (n * δ) := by
    induction n with
    --> hn : 0 ≤ J  ⊢ ∃ F, Continuous F ∧ Near 0 a F p (↑0 * δ)
    | zero => exact ⟨_, cp 0 hn, fun j hj r hr => by obtain rfl := Nat.le_zero.1 hj; /-> r : ℝ;  hj : 0 ≤ 0;  hr : r ∈ Icc (a 0) (a (0 + 1))  ⊢ |p 0 (max r (a 0)) - p 0 r| ≤ ↑0 * δ -/ simp [hr.1]⟩
    | succ n ih =>
      --> ih : n ≤ J → ∃ F, Continuous F ∧ Near n a F p (↑n * δ);  hn : n + 1 ≤ J
      --> ⊢ ∃ F, Continuous F ∧ Near (n + 1) a F p (↑(n + 1) * δ)
      obtain ⟨F, c, hF⟩ := ih (by omega)
      --> F : ℝ → ℝ;  c : Continuous F;  hF : Near n a F p (↑n * δ)
      refine ⟨fun r => F (min r (a (n + 1))) + p (n + 1) (max r (a (n + 1))) - p (n + 1) (a (n + 1)),
        (Continuous.fun_add (by fun_prop) (cp _ hn)).fun_sub continuous_const, fun j jn r hr => ?_⟩
      --> j : ℕ;  jn : j ≤ n + 1;  r : ℝ;  hr : r ∈ Icc (a j) (a (j + 1))
      --> ⊢ |(fun r => F (min r (a (n + 1))) + p (n + 1) (max r (a (n + 1))) - p (n + 1) (a (n + 1))) r - p j r| ≤ ↑(n + 1) * δ
      push_cast
      --> ⊢ |F (min r (a (n + 1))) + p (n + 1) (max r (a (n + 1))) - p (n + 1) (a (n + 1)) - p j r| ≤ (↑n + 1) * δ
      rcases jn.eq_or_lt with rfl | lt
      --> jn : n + 1 ≤ n + 1;  hr : r ∈ Icc (a (n + 1)) (a (n + 1 + 1))
      --> ⊢ |F (min r (a (n + 1))) + p (n + 1) (max r (a (n + 1))) - p (n + 1) (a (n + 1)) - p (n + 1) r| ≤ (↑n + 1) * δ
      · have := abs_le.1 (hF n le_rfl _ ⟨h.lt n (by omega), le_rfl⟩)
        --> this : -(↑n * δ) ≤ F (a (n + 1)) - p n (a (n + 1)) ∧ F (a (n + 1)) - p n (a (n + 1)) ≤ ↑n * δ
        have := abs_le.1 (hj n hn)
        --> this : -δ ≤ p (n + 1) (a (n + 1)) - p n (a (n + 1)) ∧ p (n + 1) (a (n + 1)) - p n (a (n + 1)) ≤ δ
        rw [min_eq_right hr.1, max_eq_left hr.1, abs_le]; /-> ⊢ -((↑n + 1) * δ) ≤ F (a (n + 1)) + p (n + 1) r - p (n + 1) (a (n + 1)) - p (n + 1) r ∧ F (a (n + 1)) + p (n + 1) r - p (n + 1) (a (n + 1)) - p (n + 1) r ≤ (↑n + 1) * δ -/ constructor <;> linarith
      --> lt : j < n + 1
      · have le := hr.2.trans (h.mono lt (by omega))
        --> le : r ≤ a (n + 1)
        rw [min_eq_left le, max_eq_right le, add_sub_cancel_right]; /-> ⊢ |F r - p j r| ≤ (↑n + 1) * δ -/ linarith [hF j (by omega) r hr]
  obtain ⟨F, c, hF⟩ := key J le_rfl
  --> F : ℝ → ℝ;  c : Continuous F;  hF : Near J a F p (↑J * δ)
  obtain ⟨P, hP⟩ := exists_polynomial_near_of_continuousOn 0 1e9 F c.continuousOn δ d0
  --> P : ℝ[X];  hP : ∀ x ∈ Icc 0 1e9, |eval x P - F x| < δ
  refine ⟨P, fun j hj r hr => ?_⟩
  --> j : ℕ;  hj : j ≤ J;  r : ℝ;  hr : r ∈ Icc (a j) (a (j + 1))
  --> ⊢ |(fun r => eval r P) r - p j r| ≤ 100 * δ
  have : (J : ℝ) + 1 ≤ 100 := by exact_mod_cast h.few
  linear_combination abs_sub_le (P.eval r) (F r) (p j r) + (hP r (h.range hj hr)).le + hF j hj r hr + δ * this

lemma antideriv (F : ℝ[X]) : ∃ P : ℝ[X], derivative (X * P) = F := by
  induction F using Polynomial.induction_on' with
  | add p q hp hq =>
    --> p q : ℝ[X];  hp : ∃ P, derivative (X * P) = p;  hq : ∃ P, derivative (X * P) = q
    --> ⊢ ∃ P, derivative (X * P) = p + q
    obtain ⟨P, rfl⟩ := hp
    --> P : ℝ[X]  ⊢ ∃ P_1, derivative (X * P_1) = derivative (X * P) + q
    obtain ⟨Q, rfl⟩ := hq
    --> Q : ℝ[X]  ⊢ ∃ P_1, derivative (X * P_1) = derivative (X * P) + derivative (X * Q)
    exact ⟨P + Q, by rw [mul_add, derivative_add]⟩
  --> n : ℕ;  c : ℝ  ⊢ ∃ P, derivative (X * P) = (monomial n) c
  | monomial n c => exact ⟨monomial n (c / (n + 1)), by rw [X_mul_monomial, derivative_monomial_succ]; congr 1; /-> ⊢ c / (↑n + 1) * (↑n + 1) = c -/ field_simp⟩

lemma Mesh.integrate (h : Mesh J a) {F F' : ℝ → ℝ} {p p' : ℕ → ℝ → ℝ} (hF : ∀ r, HasDerivAt F (F' r) r) (near : Near J a F' p' ε)
    (hp : ∀ j ≤ J, ∀ r ≥ a j, HasDerivAt (p j) (p' j r) r) (joins : Joins J a p δ) (le : δ ≤ ε) (h0 : |F 0 - p 0 0| ≤ δ) :
    Near J a F p (2e9 * ε) := by
  have e0 := ((abs_nonneg _).trans h0).trans le
  --> e0 : 0 ≤ ε
  have step (j) (hj : j ≤ J) (r) (hr : r ∈ Icc (a j) (a (j + 1))) : |F r - p j r| - |F (a j) - p j (a j)| ≤ ε * (r - a j) :=
    (abs_sub_abs_le_abs_sub _ _).trans <| norm_image_sub_le_of_norm_deriv_le_segment'
      (fun r hr => ((hF r).fun_sub (hp j hj r hr.1)).hasDerivWithinAt) (fun r hr => near j hj r (Ico_subset_Icc_self hr)) r hr
  have start (j) (hj : j ≤ J) : |F (a j) - p j (a j)| ≤ ε * (a j + j + 1) := by
    induction j with
    --> hj : 0 ≤ J  ⊢ |F (a 0) - p 0 (a 0)| ≤ ε * (a 0 + ↑0 + 1)
    | zero => simpa [h.zero] using h0.trans le
    | succ j ih =>
      --> ih : j ≤ J → |F (a j) - p j (a j)| ≤ ε * (a j + ↑j + 1);  hj : j + 1 ≤ J
      --> ⊢ |F (a (j + 1)) - p (j + 1) (a (j + 1))| ≤ ε * (a (j + 1) + ↑(j + 1) + 1)
      have := joins j hj
      --> this : |p (j + 1) (a (j + 1)) - p j (a (j + 1))| ≤ δ
      rw [abs_sub_comm] at this
      --> this : |p j (a (j + 1)) - p (j + 1) (a (j + 1))| ≤ δ
      push_cast
      --> ⊢ |F (a (j + 1)) - p (j + 1) (a (j + 1))| ≤ ε * (a (j + 1) + (↑j + 1) + 1)
      linarith [ih (by omega), step j (by omega) _ ⟨h.lt j (by omega), le_rfl⟩, abs_sub_le (F (a (j + 1))) (p j (a (j + 1))) (p (j + 1) (a (j + 1)))]
  intro j hj r hr
  --> j : ℕ;  hj : j ≤ J;  r : ℝ;  hr : r ∈ Icc (a j) (a (j + 1))  ⊢ |F r - p j r| ≤ 2e9 * ε
  have : (j : ℝ) ≤ 100 := by exact_mod_cast hj.trans h.few.le
  linear_combination step j hj r hr + start j hj + ε * (this + (h.range hj hr).2) + (1e9 - 101) * e0

/-- One piece. `f 0 d` and `f 1 d` are the `d`-th derivatives of `y = r u` and of `W`. -/
structure Seg (lo hi δ : ℝ) (f : ℕ → ℕ → ℝ → ℝ) : Prop where
  deriv : ∀ c, ∀ r ≥ lo, HasDerivAt (f c 0) (f c 1 r) r ∧ HasDerivAt (f c 1) (f c 2 r) r ∧ ContinuousAt (f c 2) r
  bdd : ∀ c < 2, ∀ r ∈ Icc lo hi, |f c 0 r| ≤ 1000 ∧ |f c 1 r| ≤ 1000
  res : ∀ r ∈ Icc lo hi, |r * f 0 2 r - 2 * f 0 0 r * f 1 0 r| ≤ δ ∧ |r * f 1 2 r + f 0 0 r ^ 2| ≤ δ

/-- Two pieces nearly agree at `r`, to first order. -/
def Meet (δ r : ℝ) (f g : ℕ → ℝ → ℝ) : Prop :=
  |r * g 0 r - r * f 0 r| ≤ δ ∧ |r * (r * g 1 r + g 0 r) - r * (r * f 1 r + f 0 r)| ≤ δ

def flat (τ : ℝ) (c d : ℕ) (_ : ℝ) : ℝ := if d = 0 then c * τ else 0

lemma mul_bounds {x y A B : ℝ} (a : |x| ≤ A) (b : |y| ≤ B) : -(A * B) ≤ x * y ∧ x * y ≤ A * B :=
  abs_le.1 (norm_mul_le_of_le (a₁ := x) (a₂ := y) a b)

lemma near_mul {x y x' y' η : ℝ} (hx : |x| ≤ 1000) (hy : |y| ≤ 1000) (hX : |x' - x| ≤ η) (hY : |y' - y| ≤ η) (h : η ≤ 1) :
    -(2001 * η) ≤ x' * y' - x * y ∧ x' * y' - x * y ≤ 2001 * η := by
  constructor <;> linarith only [mul_bounds hx hY, mul_bounds hX hy, mul_bounds hX (hY.trans h)]

lemma abs_le_of_mul {r x η : ℝ} (hr : 1 ≤ r) (a : -η ≤ r * x) (b : r * x ≤ η) : |x| ≤ η :=
  le_trans (by rw [abs_mul]; exact le_mul_of_one_le_left (abs_nonneg _) (le_abs.2 (.inl hr))) (abs_le.2 ⟨a, b⟩)

lemma Mesh.approx (M : Mesh J a) {f : ℕ → ℕ → ℕ → ℝ → ℝ} {τ : ℝ} (d0 : 0 < δ) (d1 : δ ≤ 1e-100) (a1 : 1 ≤ a 1) (aJ : 3 ≤ a J)
    (last : a (J + 1) = a J + 1) (fJ : f J = flat τ) (seg : ∀ j ≤ J, Seg (a j) (a (j + 1)) δ (f j))
    (meet : ∀ j < J, ∀ c < 2, Meet δ (a (j + 1)) (f j c) (f (j + 1) c)) (zero : ∀ c < 2, |f 0 c 0 0 + c| ≤ δ)
    (repel : ∃ j ≤ J, ∃ r ∈ Icc (a j) (a (j + 1)), r ≤ 3.3 ∧ 0.05 ≤ f j 1 0 r) :
    ∃ u u1 u2 W W1 W2, Approx (1 + τ) (1e30 * δ) (a (J + 1)) u u1 u2 W W1 W2 := by
  have one (j) (hj : j < J) : 1 ≤ a (j + 1) := a1.trans (M.mono (by omega) (by omega))
  have j0 (c) (hc : c < 2) : Joins J a (fun j => f j c 0) δ := fun j hj => by
    --> c : ℕ;  hc : c < 2;  j : ℕ;  hj : j < J
    --> ⊢ |(fun j => f j c 0) (j + 1) (a (j + 1)) - (fun j => f j c 0) j (a (j + 1))| ≤ δ
    apply abs_le_of_mul (one j hj) <;> linarith only [abs_le.1 (meet j hj c hc).1]
  have j1 (c) (hc : c < 2) : Joins J a (fun j => f j c 1) (2 * δ) := fun j hj => by
    --> c : ℕ;  hc : c < 2;  j : ℕ;  hj : j < J
    --> ⊢ |(fun j => f j c 1) (j + 1) (a (j + 1)) - (fun j => f j c 1) j (a (j + 1))| ≤ 2 * δ
    apply abs_le_of_mul (one_le_pow₀ (n := 2) (one j hj)) <;> linarith only [abs_le.1 (meet j hj c hc).1, abs_le.1 (meet j hj c hc).2]
  have j2 (c) (hc : c < 2) : Joins J a (fun j => f j c 2) (5000 * δ) := fun j hj => by
    --> c : ℕ;  hc : c < 2;  j : ℕ;  hj : j < J
    --> ⊢ |(fun j => f j c 2) (j + 1) (a (j + 1)) - (fun j => f j c 2) j (a (j + 1))| ≤ 5000 * δ
    have m : a (j + 1) ∈ Icc (a j) (a (j + 1)) := ⟨M.lt j hj.le, le_rfl⟩
    have p (c) (hc : c < 2) := near_mul ((seg j hj.le).bdd 0 two_pos _ m).1 ((seg j hj.le).bdd c hc _ m).1 (j0 0 two_pos j hj)
      (j0 c hc j hj) (by linarith only [d1])
    --> p : ∀ c < 2, -(2001 * δ) ≤ (fun j => f j 0 0) (j + 1) (a (j + 1)) * (fun j => f j c 0) (j + 1) (a (j + 1)) - f j 0 0 (a (j + 1)) * f j c 0 (a (j + 1)) ∧ (fun j => f j 0 0) (j + 1) (a (j + 1)) * (fun j => f j c 0) (j + 1) (a (j + 1)) - f j 0 0 (a (j + 1)) * f j c 0 (a (j + 1)) ≤ 2001 * δ
    have r1 := (seg j hj.le).res _ m
    --> r1 : |a (j + 1) * f j 0 2 (a (j + 1)) - 2 * f j 0 0 (a (j + 1)) * f j 1 0 (a (j + 1))| ≤ δ ∧ |a (j + 1) * f j 1 2 (a (j + 1)) + f j 0 0 (a (j + 1)) ^ 2| ≤ δ
    have r2 := (seg (j + 1) hj).res _ ⟨le_rfl, M.lt _ hj⟩
    --> r2 : |a (j + 1) * f (j + 1) 0 2 (a (j + 1)) - 2 * f (j + 1) 0 0 (a (j + 1)) * f (j + 1) 1 0 (a (j + 1))| ≤ δ ∧ |a (j + 1) * f (j + 1) 1 2 (a (j + 1)) + f (j + 1) 0 0 (a (j + 1)) ^ 2| ≤ δ
    simp only [abs_le] at r1 r2
    --> r1 : (-δ ≤ … ∧ a (j + 1) * f j 0 2 (a (j + 1)) - 2 * f j 0 0 (a (j + 1)) * f j 1 0 (a (j + 1)) ≤ δ) ∧ -δ ≤ … ∧ a (j + 1) * f j 1 2 (a (j + 1)) + f j 0 0 (a (j + 1)) ^ 2 ≤ δ
    --> r2 : (-δ ≤ … ∧ a (j + 1) * f (j + 1) 0 2 (a (j + 1)) - 2 * f (j + 1) 0 0 (a (j + 1)) * f (j + 1) 1 0 (a (j + 1)) ≤ δ) ∧ -δ ≤ … ∧ a (j + 1) * f (j + 1) 1 2 (a (j + 1)) + f (j + 1) 0 0 (a (j + 1)) ^ 2 ≤ δ
    interval_cases c <;> apply abs_le_of_mul (one j hj) <;> linarith only [p 0 two_pos, p 1 one_lt_two, r1, r2, d0]
  have glue (c : ℕ) (hc : c < 2) : ∃ u u1 u2 : ℝ → ℝ, ContDiff ℝ (⊤ : ℕ∞) u ∧ (∀ r, HasDerivAt u (u1 r) r) ∧
      (∀ r, HasDerivAt u1 (u2 r) r) ∧ Continuous u2 ∧ Near J a (fun r => r * u r - c) (fun j => f j c 0) (2e24 * δ) ∧
      Near J a (fun r => u r + r * u1 r) (fun j => f j c 1) (1e15 * δ) ∧
      Near J a (fun r => 2 * u1 r + r * u2 r) (fun j => f j c 2) (5e5 * δ) := by
    obtain ⟨F, n2⟩ := M.smooth (by positivity) (fun j hj r hr => ((seg j hj).deriv c r hr).2.2) (j2 c hc)
    --> F : ℝ[X];  n2 : Near J a (fun r => eval r F) (fun j => f j c 2) (100 * (5000 * δ))
    obtain ⟨G, hG⟩ := antideriv F
    --> G : ℝ[X];  hG : derivative (X * G) = F
    obtain ⟨P, hP⟩ := antideriv (X * G + C (f 0 c 1 0))
    --> P : ℝ[X];  hP : derivative (X * P) = X * G + C (f 0 c 1 0)
    rw [show F = derivative (derivative (X * P)) by rw [hP, derivative_add, hG]; simp] at n2
    --> n2 : Near J a (fun r => eval r (derivative (derivative (X * P)))) (fun j => f j c 2) (100 * (5000 * δ))
    have n1 := M.integrate (Polynomial.hasDerivAt _) n2 (fun j hj r hr => ((seg j hj).deriv c r hr).2.1) (j1 c hc) (by linarith only [d0])
      (by rw [hP]; /-> ⊢ |eval 0 (X * G + C (f 0 c 1 0)) - f 0 c 1 0| ≤ 2 * δ -/ simp [d0.le])
    --> n1 : Near J a (fun x => eval x (derivative (X * P))) (fun j => f j c 1) (2e9 * (100 * (5000 * δ)))
    have n0 := M.integrate (fun r => (Polynomial.hasDerivAt _ r).sub_const (c : ℝ)) n1 (fun j hj r hr => ((seg j hj).deriv c r hr).1) (j0 c hc)
      (by linarith only [d0]) (by rw [abs_sub_comm]; /-> ⊢ |f 0 c 0 0 - (eval 0 (X * P) - ↑c)| ≤ δ -/ simpa using zero c hc)
    --> n0 : Near J a (fun x => eval x (X * P) - ↑c) (fun j => f j c 0) (2e9 * (2e9 * (100 * (5000 * δ))))
    refine ⟨fun r => P.eval r, _, _, P.contDiff_aeval _, P.hasDerivAt, Polynomial.hasDerivAt _, Polynomial.continuous _, ?_, ?_, ?_⟩
    --> ⊢ Near J a (fun r => r * (fun r => eval r P) r - ↑c) (fun j => f j c 0) (2e24 * δ)
    · convert n0 using 1; (ext; simp); /-> ⊢ 2e24 * δ = 2e9 * (2e9 * (100 * (5000 * δ))) -/ ring
    --> ⊢ Near J a (fun r => (fun r => eval r P) r + r * eval r (derivative P)) (fun j => f j c 1) (1e15 * δ)
    · convert n1 using 1; (ext; simp); /-> ⊢ 1e15 * δ = 2e9 * (100 * (5000 * δ)) -/ ring
    --> ⊢ Near J a (fun r => 2 * eval r (derivative P) + r * eval r (derivative (derivative P))) (fun j => f j c 2) (5e5 * δ)
    · convert n2 using 1; (ext; simp; ring); /-> ⊢ 5e5 * δ = 100 * (5000 * δ) -/ ring
  obtain ⟨u, u1, u2, su, du, du1, -, y0, y1, y2⟩ := glue 0 two_pos
  --> u u1 u2 : ℝ → ℝ;  su : ContDiff ℝ (↑⊤) u;  du : ∀ (r : ℝ), HasDerivAt u (u1 r) r
  --> du1 : ∀ (r : ℝ), HasDerivAt u1 (u2 r) r
  --> y0 : Near J a (fun r => r * u r - ↑0) (fun j => f j 0 0) (2e24 * δ)
  --> y1 : Near J a (fun r => u r + r * u1 r) (fun j => f j 0 1) (1e15 * δ)
  --> y2 : Near J a (fun r => 2 * u1 r + r * u2 r) (fun j => f j 0 2) (5e5 * δ)
  obtain ⟨v, v1, v2, -, dv, dv1, cv, w0, w1, w2⟩ := glue 1 one_lt_two
  --> v v1 v2 : ℝ → ℝ;  dv : ∀ (r : ℝ), HasDerivAt v (v1 r) r;  dv1 : ∀ (r : ℝ), HasDerivAt v1 (v2 r) r
  --> cv : Continuous v2;  w0 : Near J a (fun r => r * v r - ↑1) (fun j => f j 1 0) (2e24 * δ)
  --> w1 : Near J a (fun r => v r + r * v1 r) (fun j => f j 1 1) (1e15 * δ)
  --> w2 : Near J a (fun r => 2 * v1 r + r * v2 r) (fun j => f j 1 2) (5e5 * δ)
  simp only [Nat.cast_zero, Nat.cast_one, sub_zero, Near] at y0 y1 y2 w0 w1 w2
  --> y1 : ∀ j ≤ J, ∀ r ∈ Icc (a j) (a (j + 1)), |u r + r * u1 r - f j 0 1 r| ≤ 1e15 * δ
  --> y2 : ∀ j ≤ J, ∀ r ∈ Icc (a j) (a (j + 1)), |2 * u1 r + r * u2 r - f j 0 2 r| ≤ 5e5 * δ
  --> w1 : ∀ j ≤ J, ∀ r ∈ Icc (a j) (a (j + 1)), |v r + r * v1 r - f j 1 1 r| ≤ 1e15 * δ
  --> w2 : ∀ j ≤ J, ∀ r ∈ Icc (a j) (a (j + 1)), |2 * v1 r + r * v2 r - f j 1 2 r| ≤ 5e5 * δ
  --> y0 : ∀ j ≤ J, ∀ r ∈ Icc (a j) (a (j + 1)), |r * u r - f j 0 0 r| ≤ 2e24 * δ
  --> w0 : ∀ j ≤ J, ∀ r ∈ Icc (a j) (a (j + 1)), |r * v r - 1 - f j 1 0 r| ≤ 2e24 * δ
  have cov (r) (hr : r ∈ Icc 0 (a (J + 1))) := cover a J (r := r) (by rwa [M.zero])
  --> cov : ∀ r ∈ Icc 0 (a (J + 1)), ∃ j ≤ J, r ∈ Icc (a j) (a (j + 1))
  have rad {j r} (hj : j ≤ J) (hr : r ∈ Icc (a j) (a (j + 1))) : |r| ≤ 1e9 :=
    (abs_of_nonneg (M.range hj hr).1).trans_le (M.range hj hr).2
  have hR : a (J + 1) ∈ Icc (a J) (a (J + 1)) := ⟨M.lt J le_rfl, le_rfl⟩
  have small : 2e24 * δ ≤ 1 := by linarith only [d1]
  have := cont_of_deriv dv1
  --> this : Continuous v1
  refine ⟨u, u1, u2, fun r => r * v r - 1, fun r => v r + r * v1 r, fun r => 2 * v1 r + r * v2 r, by linarith only [last, aJ], M.le, su, du,
    du1, fun r => (((hasDerivAt_id' r).fun_mul (dv r)).sub_const 1).congr_deriv (by ring),
    fun r => ((dv r).fun_add ((hasDerivAt_id' r).fun_mul (dv1 r))).congr_deriv (by ring), by fun_prop, by simp,
    fun r hr => ?_, fun r hr => ?_, ?_, ?_, fun r hr => ⟨?_, ?_⟩, fun r hr => ?_, ?_⟩
  --> r : ℝ;  hr : r ∈ Icc 0 (a (J + 1))
  --> ⊢ |r * (r * v r - 1) * u r - r * u1 r - r ^ 2 * u2 r / 2| ≤ 1e30 * δ
  · obtain ⟨j, hj, hr⟩ := cov r hr
    --> j : ℕ;  hj : j ≤ J;  hr : r ∈ Icc (a j) (a (j + 1))
    have := near_mul ((seg j hj).bdd 0 two_pos r hr).1 ((seg j hj).bdd 1 one_lt_two r hr).1 (y0 j hj r hr) (w0 j hj r hr) small
    --> this : -(2001 * (2e24 * δ)) ≤ r * u r * (r * v r - 1) - f j 0 0 r * f j 1 0 r ∧ r * u r * (r * v r - 1) - f j 0 0 r * f j 1 0 r ≤ 2001 * (2e24 * δ)
    rw [abs_le]; /-> ⊢ -(1e30 * δ) ≤ … ∧ r * (r * v r - 1) * u r - r * u1 r - r ^ 2 * u2 r / 2 ≤ 1e30 * δ -/ constructor <;> linarith only [this, mul_bounds (rad hj hr) (y2 j hj r hr), abs_le.1 ((seg j hj).res r hr).1, d0]
  --> r : ℝ;  hr : r ∈ Icc 0 (a (J + 1))  ⊢ |r * (dens u r + (2 * v1 r + r * v2 r))| ≤ 1e30 * δ
  · obtain ⟨j, hj, hr⟩ := cov r hr
    --> j : ℕ;  hj : j ≤ J;  hr : r ∈ Icc (a j) (a (j + 1))
    have := near_mul ((seg j hj).bdd 0 two_pos r hr).1 ((seg j hj).bdd 0 two_pos r hr).1 (y0 j hj r hr) (y0 j hj r hr) small
    --> this : -(2001 * (2e24 * δ)) ≤ r * u r * (r * u r) - f j 0 0 r * f j 0 0 r ∧ r * u r * (r * u r) - f j 0 0 r * f j 0 0 r ≤ 2001 * (2e24 * δ)
    rw [abs_le, dens]; /-> ⊢ -(1e30 * δ) ≤ r * (r * u r ^ 2 + (2 * v1 r + r * v2 r)) ∧ r * (r * u r ^ 2 + (2 * v1 r + r * v2 r)) ≤ 1e30 * δ -/ constructor <;> linarith only [this, mul_bounds (rad hj hr) (w2 j hj r hr), abs_le.1 ((seg j hj).res r hr).2, d0]
  --> ⊢ |v (a (J + 1)) + a (J + 1) * v1 (a (J + 1))| ≤ 1e30 * δ
  · exact le_trans (by simpa [fJ, flat] using w1 J le_rfl _ hR) (show 1e15 * δ ≤ _ by linarith only [d0])
  --> ⊢ |1 + (a (J + 1) * v (a (J + 1)) - 1) - (1 + τ)| ≤ 1e30 * δ
  · refine le_trans (le_of_eq ?_) ((w0 J le_rfl _ hR).trans (by linarith only [d0]))
    --> ⊢ |1 + (a (J + 1) * v (a (J + 1)) - 1) - (1 + τ)| = |a (J + 1) * v (a (J + 1)) - 1 - f J 1 0 (a (J + 1))|
    simp [fJ, flat, sub_sub]
  --> r : ℝ;  hr : r ∈ Icc 0 (a (J + 1))  ⊢ |u r| ≤ 2000
  · have b (r) (hr : r ∈ Icc 0 (a (J + 1))) : |u r + r * u1 r| ≤ 2000 := by
      obtain ⟨j, hj, hr⟩ := cov r hr
      --> j : ℕ;  hj : j ≤ J;  hr : r ∈ Icc (a j) (a (j + 1))
      rw [abs_le]; /-> ⊢ -2000 ≤ u r + r * u1 r ∧ u r + r * u1 r ≤ 2000 -/ constructor <;> linarith only [abs_le.1 (y1 j hj r hr), abs_le.1 ((seg j hj).bdd 0 two_pos r hr).2, d1]
    rcases hr.1.eq_or_lt with rfl | r0
    --> hr : 0 ∈ Icc 0 (a (J + 1))  ⊢ |u 0| ≤ 2000
    · simpa using b 0 hr
    --> r0 : 0 < r
    have := norm_image_sub_le_of_norm_deriv_le_segment' (C := 2000) (fun r _ => ((hasDerivAt_id' r).fun_mul (du r)).hasDerivWithinAt)
      (fun r hr => by simpa using b r (Ico_subset_Icc_self hr)) r hr
    --> this : ‖r * u r - 0 * u 0‖ ≤ 2000 * (r - 0)
    exact le_of_mul_le_mul_left (by simpa [abs_of_pos r0, mul_comm] using this) r0
  --> r : ℝ;  hr : r ∈ Icc 0 (a (J + 1))  ⊢ |r * u r| ≤ 2000
  · obtain ⟨j, hj, hr⟩ := cov r hr
    --> j : ℕ;  hj : j ≤ J;  hr : r ∈ Icc (a j) (a (j + 1))
    rw [abs_le]; /-> ⊢ -2000 ≤ r * u r ∧ r * u r ≤ 2000 -/ constructor <;> linarith only [abs_le.1 (y0 j hj r hr), abs_le.1 ((seg j hj).bdd 0 two_pos r hr).1, d1]
  --> r : ℝ;  hr : r ∈ Icc (a (J + 1) - 1) (a (J + 1))  ⊢ |r * u r| ≤ 1e30 * δ ∧ |r ^ 2 * u1 r| ≤ 1e30 * δ
  · replace hr : r ∈ Icc (a J) (a (J + 1)) := ⟨by linarith only [hr.1, last], hr.2⟩
    have p : |r * u r| ≤ 2e24 * δ := by simpa only [fJ, flat, Nat.cast_zero, zero_mul, ite_self, sub_zero] using y0 J le_rfl r hr
    have q : |u r + r * u1 r| ≤ 1e15 * δ := by simpa [fJ, flat] using y1 J le_rfl r hr
    exact ⟨by linarith only [p, d0], by rw [abs_le]; /-> ⊢ -(1e30 * δ) ≤ r ^ 2 * u1 r ∧ r ^ 2 * u1 r ≤ 1e30 * δ -/ constructor <;> linarith only [abs_le.1 p, mul_bounds (rad le_rfl hr) q, d0]⟩
  --> ⊢ ∃ c ∈ Icc 0 3.3, 4e-2 ≤ c * v c - 1
  · obtain ⟨j, hj, r, hr, r3, h⟩ := repel
    --> j : ℕ;  hj : j ≤ J;  r : ℝ;  hr : r ∈ Icc (a j) (a (j + 1));  r3 : r ≤ 3.3;  h : 5e-2 ≤ f j 1 0 r
    exact ⟨r, ⟨(M.range hj hr).1, r3⟩, by linarith only [h, abs_le.1 (w0 j hj r hr), d1]⟩

end Bos
end

/-! ## The table `T` of `numerics.py` satisfies the recurrence for the series

The limbs, the shortening and the Toom-Cook blocks are only ways to arrange exact sums of real numbers. -/

noncomputable section
namespace Bos
open Finset Numerics

lemma short_eq (x b : ℝ) : short x b = x := add_sub_cancel_right _ _

def scaled (j p c : ℕ) (x : ℝ) (q v : ℕ) : ℝ := if q < p then x * T j q c v else 0

def item (s x : ℕ) : ℕ := if s < 285 then 429 * (x + 3) + s % 95 else place x
def skip (s : ℕ) : ℕ := if s < 285 then 95 else 1

def both (j p q1 q2 e v : ℕ) : ℝ := if q1 < p ∧ q2 < p then T j q1 e v + T j q2 e v else 0

def times (j p c w B q1 q2 q3 q4 : ℕ) : ℝ :=
  let K := limbs j B
  if w < K then ∑ l ∈ range (w + 1), both j p q1 q2 0 (2 * l + 1) * both j p q3 q4 (1 - c) (2 * (w - l) + 1) else
  ∑ l ∈ range K, both j p q1 q2 0 (2 * l + 1) * short (both j p q3 q4 (1 - c) (2 * (K - l))) (cut j B c l) +
    short (both j p q1 q2 0 (2 * K)) (cut j B c 0) * short (both j p q3 q4 (1 - c) 0) (cut j B c K)

def running (j p c w B q : ℕ) : ℝ :=
  if w < limbs j B then scaled j p c 1 q w else ∑ l ∈ range (limbs j (q / 429) + 1 - limbs j B), scaled j p c 1 q (limbs j B + l)

def extend (j p c w B : ℕ) (it : ℕ → ℕ) (g x : ℕ) : ℝ :=
  if limbs j B < w then 0 else times j p c w B (it (x - c)) 0 (it x) 0 + if c < x then running j p c w B (it (x - (c + 1)) + g) else 0

def own (j p c w v : ℕ) : ℝ := if v < w then T j p c v else 0

def hand (N h : ℕ) (f : ℕ → ℝ) : ℝ := ∑ i ∈ range ((N + 7 - h) / 8), f (8 * i + h)

def convolve (j p c w B : ℕ) (it : ℕ → ℕ) (g last pairs h : ℕ) : ℝ :=
  let G := min pairs ((last + 1) / 2) / (c + 1)
  let d := (c + 1) * G
  hand G h (fun i => times j p c w B (it ((c + 1) * i)) (it (last - (c + 1) * i - c)) (it ((c + 1) * i + c)) (it (last - (c + 1) * i))) +
  if h = 0 then
    ∑ i ∈ range (pairs - d), times j p c w B (it (d + i)) 0 (it (last - (d + i))) 0 * (if 2 * (d + i) = last then (1 / 2) ^ c else 1) -
    if G = 0 then 0 else running j p c w B (it (d - 1) + g) + running j p c w B (it last + g) - running j p c w B (it (last - d) + g)
  else 0

def pivot (j k : ℕ) : ℝ := if k < 2 then 1 else common * band j k 0

def body (j p c w B s r k : ℕ) : ℝ :=
  if s < 95 then
    if B < 3 ∨ 2 * limbs j B < w then 0 else
    ∑ h ∈ range 8, hand 48 h fun a => scaled j p c (E s a) (place (64 + 48 * (B - 3) + a)) w
  else if s < 190 then extend j p c w B (item s) (skip s) (B - 3)
  else if s < 285 then
    if limbs j B < w then 0 else weight (s - 190) * ∑ h ∈ range 8, convolve j p c w B (item s) (skip s) (B - 3) ((B - 1) / 2) h
  else if s % 3 = 0 then
    if limbs j (B - 1) < w then 0 else
    if k < 2 then start j c k w else
    source j c * ∑ h ∈ range 8, (
      (if limbs j B < w then 0 else common * convolve j p c w B (item s) (skip s) (k - 2) (min 64 (k / 2)) h) +
      hand 95 h fun t => scaled j p c (L r t) (429 * B + (190 + t)) w + scaled j p c (L (r + 48) t) (429 * (B - 1) + (190 + t)) w) -
    if limbs j B < w then 0 else
      common * ∑ i ∈ range 4, scaled j p c (band j k (i + 1)) (place (k - (i + 1))) (if w < limbs j B then 2 * w + 1 else 2 * w)
  else if s % 3 = 2 then extend j p c w B (item s) (skip s) k
  else if 2 * limbs j B < w then 0
  else if w % 2 = 1 then chop (own j p c w (w - 1)) (lowest j B c (w / 2)) (width j B c (w / 2))
  else (∑ l ∈ range (limbs j (B - 1) + 1), (scaled j p c 1 (p - 1) l - pivot j k * own j p c w (2 * l + 1))) / pivot j k

set_option maxRecDepth 10000 in
lemma T_body (j c w B s : ℕ) (hs : s < 429) :
    T j (429 * B + s) c w = body j (429 * B + s) c w B s ((s - 285) / 3) (48 * B + (s - 285) / 3 - 14) := by
  have eq (p : ℕ) : T j p c w = body j p c w (p / 429) (p % 429) ((p % 429 - 285) / 3) (48 * (p / 429) + (p % 429 - 285) / 3 - 14) := by
    rw [T]; rfl
  rw [eq, show (429 * B + s) / 429 = B by omega, show (429 * B + s) % 429 = s by omega]

lemma place_lt {i k : ℕ} (h : i < k) : place i + 1 < place k - 1 := by
  unfold place
  --> ⊢ 429 * ((i + 14) / 48) + (286 + 3 * ((i + 14) % 48)) + 1 < 429 * ((k + 14) / 48) + (286 + 3 * ((k + 14) % 48)) - 1
  rcases (show (i + 14) / 48 ≤ (k + 14) / 48 by omega).eq_or_lt with e | e <;> omega

lemma item_lt (s : ℕ) {x y : ℕ} (h : x < y) : item s x < item s y := by
  have := place_lt h
  --> this : place x + 1 < place y - 1
  unfold item; /-> ⊢ (if s < 285 then 429 * (x + 3) + s % 95 else place x) < if s < 285 then 429 * (y + 3) + s % 95 else place y -/ split_ifs <;> omega

lemma item_le (s : ℕ) {x y : ℕ} (h : x ≤ y) : item s x ≤ item s y := StrictMono.monotone (fun _ _ => item_lt s) h

lemma T_zero (j c w : ℕ) : T j 0 c w = 0 := (T_body j c w 0 0 (by omega)).trans (by simp [body])

lemma hands (N : ℕ) (f : ℕ → ℝ) : ∑ h ∈ range 8, hand N h f = ∑ i ∈ range N, f i := by
  unfold hand
  --> ⊢ ∑ h ∈ range 8, ∑ i ∈ range ((N + 7 - h) / 8), f (8 * i + h) = ∑ i ∈ range N, f i
  rw [sum_sigma']
  --> ⊢ ∑ x ∈ (range 8).sigma fun h => range ((N + 7 - h) / 8), f (8 * x.snd + x.fst) = ∑ i ∈ range N, f i
  refine sum_nbij' (fun x => 8 * x.2 + x.1) (fun i => ⟨i % 8, i / 8⟩) ?_ ?_ ?_ ?_ fun _ _ => rfl <;>
    simp only [Sigma.forall, mem_sigma, mem_range, Sigma.mk.injEq, heq_eq_eq] <;> omega

lemma fold (N : ℕ) (F : ℕ → ℕ → ℝ) : ∑ i ∈ range ((N + 1) / 2), (F i (N - 1 - i) + if i = N - 1 - i then 0 else F (N - 1 - i) i) =
    ∑ i ∈ range N, F i (N - 1 - i) := by
  rw [show range N = range ((N + 1) / 2 + N / 2) by congr 1; omega, sum_range_add, ← sum_range_reflect _ (N / 2), sum_add_distrib]
  --> ⊢ (∑ x ∈ range ((N + 1) / 2), F x (N - 1 - x) + ∑ x ∈ range ((N + 1) / 2), if x = N - 1 - x then 0 else F (N - 1 - x) x) = ∑ x ∈ range ((N + 1) / 2), F x (N - 1 - x) + ∑ j ∈ range (N / 2), F ((N + 1) / 2 + (N / 2 - 1 - j)) (N - 1 - ((N + 1) / 2 + (N / 2 - 1 - j)))
  congr 1
  --> ⊢ (∑ x ∈ range ((N + 1) / 2), …) = …
  refine (sum_subset_zero_on_sdiff (range_mono (by omega)) (fun i hi => if_pos ?_) fun i hi => ?_).symm
  --> i : ℕ;  hi : i ∈ range ((N + 1) / 2) \ range (N / 2)  ⊢ i = N - 1 - i
  · simp only [mem_sdiff, mem_range] at hi; /-> hi : i < (N + 1) / 2 ∧ ¬i < N / 2 -/ omega
  --> i : ℕ;  hi : i ∈ range (N / 2)
  --> ⊢ F ((N + 1) / 2 + (N / 2 - 1 - i)) (N - 1 - ((N + 1) / 2 + (N / 2 - 1 - i))) = if i = N - 1 - i then 0 else F (N - 1 - i) i
  · rw [mem_range] at hi
    --> hi : i < N / 2
    rw [if_neg (by omega)]; /-> ⊢ F ((N + 1) / 2 + (N / 2 - 1 - i)) (N - 1 - ((N + 1) / 2 + (N / 2 - 1 - i))) = F (N - 1 - i) i -/ congr 1 <;> omega

lemma sum_upto {K K' : ℕ} (h : K ≤ K') (f : ℕ → ℝ) : ∑ w ∈ range (K' + 1), (if K < w then 0 else f w) = ∑ w ∈ range (K + 1), f w := by
  refine (sum_subset_zero_on_sdiff (range_mono (by omega)) (fun i hi => if_pos ?_) fun i hi => (if_neg ?_).symm).symm <;>
    simp only [mem_sdiff, mem_range] at hi <;> omega

/-- The number at place `p` is split into up to `K` limbs and a remainder. -/
def Split (j p K : ℕ) : Prop := ∀ c, ∀ l ≤ K, ∑ i ∈ range l, T j p c (2 * i + 1) + T j p c (2 * l) = T j p c 0

lemma Split.mono {j p K K' : ℕ} (h : Split j p K') (le : K ≤ K') : Split j p K := fun c l hl => h c l (hl.trans le)

lemma Split.sum {j p K : ℕ} (h : Split j p K) (c : ℕ) :
    ∑ w ∈ range (K + 1), T j p c (if w < K then 2 * w + 1 else 2 * w) = T j p c 0 := by
  rw [← h c K le_rfl, sum_range_succ, if_neg (lt_irrefl K)]
  --> ⊢ ∑ x ∈ range K, T j p c (if x < K then 2 * x + 1 else 2 * x) + T j p c (2 * K) = ∑ i ∈ range K, T j p c (2 * i + 1) + T j p c (2 * K)
  congr 1
  --> ⊢ ∑ x ∈ range K, T j p c (if x < K then 2 * x + 1 else 2 * x) = ∑ i ∈ range K, T j p c (2 * i + 1)
  exact sum_congr rfl fun w hw => by rw [if_pos (mem_range.1 hw)]

def prodAt (j c q1 q2 : ℕ) : ℝ := T j q1 0 0 * T j q2 (1 - c) 0 * (1 / 2) ^ c

lemma split_zero (j K : ℕ) : Split j 0 K := by simp [Split, T_zero]

lemma times_sum {j p c B q1 q2 q3 q4 : ℕ} (h1 : q1 < p ∧ Split j q1 (limbs j B)) (h2 : q2 < p ∧ Split j q2 (limbs j B))
    (h3 : q3 < p ∧ Split j q3 (limbs j B)) (h4 : q4 < p ∧ Split j q4 (limbs j B)) :
    ∑ w ∈ range (limbs j B + 1), times j p c w B q1 q2 q3 q4 = (T j q1 0 0 + T j q2 0 0) * (T j q3 (1 - c) 0 + T j q4 (1 - c) 0) := by
  have split {q q'} (h : q < p ∧ Split j q (limbs j B)) (g : q' < p ∧ Split j q' (limbs j B)) (e l) (hl : l ≤ limbs j B) :
      ∑ i ∈ range l, both j p q q' e (2 * i + 1) + both j p q q' e (2 * l) = T j q e 0 + T j q' e 0 := by
    simp only [both, h.1, g.1, and_self, if_true, sum_add_distrib]
    --> ⊢ ∑ x ∈ range l, T j q e (2 * x + 1) + ∑ x ∈ range l, T j q' e (2 * x + 1) + (T j q e (2 * l) + T j q' e (2 * l)) = T j q e 0 + T j q' e 0
    linear_combination h.2 e l hl + g.2 e l hl
  simp only [times, short_eq]
  --> ⊢ (∑ w ∈ range (limbs j B + 1), if w < limbs j B then ∑ l ∈ range (w + 1), both j p q1 q2 0 (2 * l + 1) * both j p q3 q4 (1 - c) (2 * (w - l) + 1) else ∑ x ∈ range (limbs j B), both j p q1 q2 0 (2 * x + 1) * both j p q3 q4 (1 - c) (2 * (limbs j B - x)) + both j p q1 q2 0 (2 * limbs j B) * both j p q3 q4 (1 - c) 0) = …
  rw [sum_range_succ, if_neg (lt_irrefl _), sum_ite_of_true fun _ => mem_range.1,
    sum_range_diag_flip _ fun l m => both j p q1 q2 0 (2 * l + 1) * both j p q3 q4 (1 - c) (2 * m + 1), ← split h1 h2 0 _ le_rfl,
    ← add_assoc, ← sum_add_distrib, add_mul, sum_mul]
  --> ⊢ ∑ x ∈ range (limbs j B), (∑ k ∈ range (limbs j B - x), both j p q1 q2 0 (2 * x + 1) * both j p q3 q4 (1 - c) (2 * k + 1) + …) + … = ∑ i ∈ range (limbs j B), both j p q1 q2 0 (2 * i + 1) * … + both j p q1 q2 0 (2 * limbs j B) * (T j q3 (1 - c) 0 + T j q4 (1 - c) 0)
  congr 1
  --> ⊢ ∑ x ∈ range (limbs j B), (∑ k ∈ range (limbs j B - x), both j p q1 q2 0 (2 * x + 1) * both j p q3 q4 (1 - c) (2 * k + 1) + both j p q1 q2 0 (2 * x + 1) * both j p q3 q4 (1 - c) (2 * (limbs j B - x))) = ∑ i ∈ range (limbs j B), both j p q1 q2 0 (2 * i + 1) * (T j q3 (1 - c) 0 + T j q4 (1 - c) 0)
  · exact sum_congr rfl fun l _ => by rw [← mul_sum, ← mul_add, split h3 h4 _ _ (Nat.sub_le _ _)]
  --> ⊢ both j p q1 q2 0 (2 * limbs j B) * both j p q3 q4 (1 - c) 0 = both j p q1 q2 0 (2 * limbs j B) * (T j q3 (1 - c) 0 + T j q4 (1 - c) 0)
  · rw [← split h3 h4 _ 0 (Nat.zero_le _)]; /-> ⊢ … = both j p q1 q2 0 (2 * limbs j B) * (∑ i ∈ range 0, both j p q3 q4 (1 - c) (2 * i + 1) + both j p q3 q4 (1 - c) (2 * 0)) -/ simp

/-- Winograd's identity, for a product (`c = 0`) and for half a square (`c = 1`). -/
lemma winograd {c last : ℕ} (hc : c < 2) (U : ℕ → ℕ → ℝ) (R : ℕ → ℝ)
    (hR : ∀ x ≤ last, R x = U 0 (x - c) * U (1 - c) x + if c < x then R (x - (c + 1)) else 0) (G : ℕ) (hG : 2 * ((c + 1) * G) ≤ last + 1) :
    ∑ i ∈ range G, (U 0 ((c + 1) * i) + U 0 (last - (c + 1) * i - c)) * (U (1 - c) ((c + 1) * i + c) + U (1 - c) (last - (c + 1) * i)) =
      ∑ i ∈ range ((c + 1) * G), (U 0 i * U (1 - c) (last - i) * (1 / 2) ^ c + U 0 (last - i) * U (1 - c) i * (1 / 2) ^ c) +
      if G = 0 then 0 else R ((c + 1) * G - 1) + R last - R (last - (c + 1) * G) := by
  induction G with
  --> hG : 2 * ((c + 1) * 0) ≤ last + 1
  --> ⊢ ∑ i ∈ range 0, … = ∑ i ∈ range ((c + 1) * 0), … + if 0 = 0 then 0 else R ((c + 1) * 0 - 1) + R last - R (last - (c + 1) * 0)
  | zero => simp
  | succ G ih =>
    --> ih : 2 * ((c + 1) * G) ≤ last + 1 → ∑ i ∈ range G, (U 0 ((c + 1) * i) + U 0 (last - (c + 1) * i - c)) * (U (1 - c) ((c + 1) * i + c) + U (1 - c) (last - (c + 1) * i)) = ∑ i ∈ range ((c + 1) * G), (U 0 i * U (1 - c) (last - i) * (1 / 2) ^ c + U 0 (last - i) * U (1 - c) i * (1 / 2) ^ c) + if G = 0 then 0 else R ((c + 1) * G - 1) + R last - R (last - (c + 1) * G)
    --> hG : 2 * ((c + 1) * (G + 1)) ≤ last + 1
    --> ⊢ ∑ i ∈ range (G + 1), … = ∑ i ∈ range ((c + 1) * (G + 1)), … + if G + 1 = 0 then 0 else R ((c + 1) * (G + 1) - 1) + R last - R (last - (c + 1) * (G + 1))
    rw [Nat.mul_succ] at hG
    --> hG : 2 * ((c + 1) * G + (c + 1)) ≤ last + 1
    have z : G = 0 ↔ (c + 1) * G = 0 := by simp
    rw [sum_range_succ, ih (by omega), if_neg G.succ_ne_zero, Nat.mul_succ, sum_range_add]
    simp only [z]
    generalize (c + 1) * G = d at hG ⊢
    --> d : ℕ;  hG : 2 * (d + (c + 1)) ≤ last + 1  ⊢ (long)
    rw [show d + (c + 1) - 1 = d + c from rfl, hR (d + c) (by omega), ← Nat.sub_sub last d, Nat.add_sub_cancel,
      show d + c - (c + 1) = d - 1 by omega]
    have e := hR (last - d) (by omega)
    --> e : R (last - d) = U 0 (last - d - c) * U (1 - c) (last - d) + if c < last - d then R (last - d - (c + 1)) else 0
    --> ⊢ (long)
    rw [if_pos (by omega)] at e
    --> e : R (last - d) = U 0 (last - d - c) * U (1 - c) (last - d) + R (last - d - (c + 1))  ⊢ (long)
    rcases d.eq_zero_or_pos with rfl | pos
    --> hG : 2 * (0 + (c + 1)) ≤ last + 1
    --> e : R (last - 0) = U 0 (last - 0 - c) * U (1 - c) (last - 0) + R (last - 0 - (c + 1))  ⊢ (long)
    · interval_cases c <;> simp [sum_range_succ] at e ⊢ <;> linear_combination -e
    --> pos : d > 0  ⊢ (long)
    · interval_cases c <;> simp [sum_range_succ, pos, pos.ne', Nat.sub_sub] at e ⊢ <;> linear_combination -e

/-- The value of the raw number at place `q`. -/
def total (j c q : ℕ) : ℝ := ∑ w ∈ range (limbs j (q / 429) + 1), T j q c w

/-- What the recurrence needs from the data. -/
structure Valid (j : ℕ) : Prop where
  pos : 0 < common
  toom : ∀ r < 96, ∀ a < 48, ∀ b < 48, ∑ t ∈ range 95, L r t * weight t * E t a * E t b = if a + b = r then common else 0
  step : ∀ B < (n + 15) / 48, limbs j (B + 1) ≤ limbs j B

variable {j : ℕ} (V : Valid j)
include V

lemma Valid.anti {A B : ℕ} (h : A ≤ B) (hB : B ≤ (n + 15) / 48) : limbs j B ≤ limbs j A := by
  induction B, h using Nat.le_induction with
  --> hB : A ≤ (n + 15) / 48  ⊢ limbs j A ≤ limbs j A
  | base => rfl
  --> ih : B ≤ (n + 15) / 48 → limbs j B ≤ limbs j A;  hB : B + 1 ≤ (n + 15) / 48
  --> ⊢ limbs j (B + 1) ≤ limbs j A
  | succ B _ ih => exact (V.step B hB).trans (ih (by omega))

lemma Valid.pivot_pos (k : ℕ) : 0 < pivot j k := by
  unfold pivot; split_ifs
  --> h✝ : k < 2  ⊢ 0 < 1
  · exact one_pos
  --> h✝ : ¬k < 2  ⊢ 0 < common * band j k 0
  · rw [band, if_pos rfl]; /-> ⊢ 0 < common * ↑(k * (k - 1)) -/ exact mul_pos V.pos (Nat.cast_pos.2 (Nat.mul_pos (by omega) (by omega)))

lemma Valid.remainder {k l : ℕ} (hk : (k + 14) / 48 ≤ (n + 15) / 48) (c : ℕ) (hl : l ≤ limbs j ((k + 14) / 48)) :
    ∑ i ∈ range l, T j (place k) c (2 * i + 1) + T j (place k) c (2 * l) =
      (∑ w ∈ range (limbs j ((k + 14) / 48 - 1) + 1), T j (place k - 1) c w) / pivot j k := by
  have le := V.anti (Nat.sub_le ((k + 14) / 48) 1) (by omega)
  --> le : limbs j ((k + 14) / 48) ≤ limbs j ((k + 14) / 48 - 1)
  have e := T_body j c (2 * l) ((k + 14) / 48) (286 + 3 * ((k + 14) % 48)) (by omega)
  --> e : T j (429 * ((k + 14) / 48) + (286 + 3 * ((k + 14) % 48))) c (2 * l) = body j (429 * ((k + 14) / 48) + (286 + 3 * ((k + 14) % 48))) c (2 * l) ((k + 14) / 48) (286 + 3 * ((k + 14) % 48)) ((286 + 3 * ((k + 14) % 48) - 285) / 3) (48 * ((k + 14) / 48) + (286 + 3 * ((k + 14) % 48) - 285) / 3 - 14)
  rw [body, if_neg (by omega), if_neg (by omega), if_neg (by omega), if_neg (by omega), if_neg (by omega), if_neg (by omega),
    if_neg (by omega), show 48 * ((k + 14) / 48) + (286 + 3 * ((k + 14) % 48) - 285) / 3 - 14 = k by omega, ← place] at e
  --> e : T j (place k) c (2 * l) = (∑ l_1 ∈ range (limbs j ((k + 14) / 48 - 1) + 1), (scaled j (place k) c 1 (place k - 1) l_1 - pivot j k * own j (place k) c (2 * l) (2 * l_1 + 1))) / pivot j k
  have f : (range (limbs j ((k + 14) / 48 - 1) + 1)).filter (fun i => 2 * i + 1 < 2 * l) = range l := by
    ext; simp only [mem_filter, mem_range]; /-> ⊢ a✝ < limbs j ((k + 14) / 48 - 1) + 1 ∧ 2 * a✝ + 1 < 2 * l ↔ a✝ < l -/ omega
  simp only [sum_sub_distrib, ← mul_sum, own, ← sum_filter, f] at e
  --> e : T j (place k) c (2 * l) = (∑ x ∈ …, scaled j (place k) c 1 (place k - 1) x - pivot j k * ∑ x ∈ range l, T j (place k) c (2 * x + 1)) / pivot j k
  simp only [scaled, show place k - 1 < place k by unfold place; omega, if_true, one_mul] at e
  --> e : T j (place k) c (2 * l) = (∑ x ∈ …, T j (place k - 1) c x - …) / pivot j k
  have := V.pivot_pos k
  --> this : 0 < pivot j k
  rw [e]; field_simp; /-> ⊢ (∑ i ∈ range l, T j (place k) c (2 * i + 1)) * pivot j k + (∑ x ∈ …, T j (place k - 1) c x - (∑ i ∈ range l, T j (place k) c (2 * i + 1)) * pivot j k) = ∑ x ∈ range (limbs j ((k + 14) / 48 - 1) + 1), T j (place k - 1) c x -/ ring

lemma Valid.split_coef {k B : ℕ} (h : (k + 14) / 48 ≤ B) (hB : B ≤ (n + 15) / 48) : Split j (place k) (limbs j B) :=
  Split.mono (fun c l hl => (V.remainder (h.trans hB) c hl).trans
    (by simpa using (V.remainder (h.trans hB) c (Nat.zero_le _)).symm)) (V.anti h hB)

omit V in
lemma image_eq {b t w : ℕ} (ht : t < 95) (c : ℕ) (hw : w ≤ 2 * limbs j (b + 3)) :
    T j (429 * (b + 3) + t) c w = ∑ a ∈ range 48, E t a * T j (place (64 + 48 * b + a)) c w := by
  rw [T_body _ _ _ _ _ (by omega), body, if_pos ht, if_neg (by omega), hands, Nat.add_sub_cancel]
  --> ⊢ ∑ i ∈ range 48, scaled j (429 * (b + 3) + t) c (E t i) (place (64 + 48 * b + i)) w = …
  exact sum_congr rfl fun a ha => if_pos (by rw [mem_range] at ha; unfold place; /-> a : ℕ;  ha : a < 48  ⊢ 429 * ((64 + 48 * b + a + 14) / 48) + (286 + 3 * ((64 + 48 * b + a + 14) % 48)) < 429 * (b + 3) + t -/ omega)

lemma Valid.split_image {b t B : ℕ} (ht : t < 95) (h : b + 3 ≤ B) (hB : B ≤ (n + 15) / 48) : Split j (429 * (b + 3) + t) (limbs j B) := by
  refine Split.mono (fun c l hl => ?_) (V.anti h hB)
  --> c l : ℕ;  hl : l ≤ limbs j (b + 3)
  --> ⊢ ∑ i ∈ range l, T j (429 * (b + 3) + t) c (2 * i + 1) + T j (429 * (b + 3) + t) c (2 * l) = T j (429 * (b + 3) + t) c 0
  rw [image_eq ht c (Nat.zero_le _), image_eq ht c (show 2 * l ≤ _ by omega),
    sum_congr rfl fun i hi => image_eq ht c (by rw [mem_range] at hi; omega), sum_comm, ← sum_add_distrib]
  --> ⊢ ∑ x ∈ range 48, (∑ x_1 ∈ range l, E t x * T j (place (64 + 48 * b + x)) c (2 * x_1 + 1) + E t x * T j (place (64 + 48 * b + x)) c (2 * l)) = ∑ a ∈ range 48, E t a * T j (place (64 + 48 * b + a)) c 0
  refine sum_congr rfl fun a ha => ?_
  --> a : ℕ;  ha : a ∈ range 48
  --> ⊢ ∑ x ∈ range l, E t a * T j (place (64 + 48 * b + a)) c (2 * x + 1) + E t a * T j (place (64 + 48 * b + a)) c (2 * l) = …
  rw [mem_range] at ha
  --> ha : a < 48
  rw [← mul_sum, ← mul_add, V.split_coef (B := b + 3) (by omega) (by omega) c l hl]

lemma Valid.ready {p s x : ℕ} (hB : p / 429 ≤ (n + 15) / 48) (h : item s x < p) : item s x < p ∧ Split j (item s x) (limbs j (p / 429)) := by
  refine ⟨h, ?_⟩
  --> ⊢ Split j (item s x) (limbs j (p / 429))
  unfold item at h ⊢
  --> h : (if s < 285 then 429 * (x + 3) + s % 95 else place x) < p
  --> ⊢ Split j (if s < 285 then 429 * (x + 3) + s % 95 else place x) (limbs j (p / 429))
  split_ifs at h ⊢
  --> h✝ : s < 285;  h : 429 * (x + 3) + s % 95 < p  ⊢ Split j (429 * (x + 3) + s % 95) (limbs j (p / 429))
  · exact V.split_image (by omega) (by omega) hB
  --> h✝ : ¬s < 285;  h : place x < p  ⊢ Split j (place x) (limbs j (p / 429))
  · exact V.split_coef (by unfold place at h; omega) hB

lemma Valid.running_sum {p q : ℕ} (c : ℕ) (hB : p / 429 ≤ (n + 15) / 48) (h : q < p) :
    ∑ w ∈ range (limbs j (p / 429) + 1), running j p c w (p / 429) q = total j c q := by
  have le := V.anti (A := q / 429) (by omega) hB
  --> le : limbs j (p / 429) ≤ limbs j (q / 429)
  simp only [running, scaled, h, if_true, one_mul]
  --> ⊢ (∑ w ∈ range (limbs j (p / 429) + 1), if w < limbs j (p / 429) then T j q c w else ∑ l ∈ range (limbs j (q / 429) + 1 - limbs j (p / 429)), T j q c (limbs j (p / 429) + l)) = total j c q
  rw [sum_range_succ, if_neg (lt_irrefl _), sum_ite_of_true fun _ => mem_range.1, ← sum_range_add, total]
  --> ⊢ ∑ x ∈ range (limbs j (p / 429) + …), T j q c x = ∑ w ∈ range (limbs j (q / 429) + 1), T j q c w
  congr 2; /-> ⊢ limbs j (p / 429) + (limbs j (q / 429) + 1 - limbs j (p / 429)) = limbs j (q / 429) + 1 -/ omega

lemma Valid.total_eq {s x : ℕ} (c : ℕ) (hB : (item s x + skip s) / 429 ≤ (n + 15) / 48) : total j c (item s x + skip s) =
    T j (item s (x - c)) 0 0 * T j (item s x) (1 - c) 0 + if c < x then total j c (item s (x - (c + 1)) + skip s) else 0 := by
  have e (w) : T j (item s x + skip s) c w = extend j (item s x + skip s) c w ((item s x + skip s) / 429) (item s) (skip s) x := by
    by_cases h : s < 285
    --> h : s < 285
    · rw [show item s x + skip s = 429 * (x + 3) + (s % 95 + 95) by simp [item, skip, h, add_assoc], T_body _ _ _ _ _ (by omega), body,
        if_neg (by omega), if_pos (by omega)]
      --> ⊢ extend j (429 * (x + 3) + (s % 95 + 95)) c w (x + 3) (item (s % 95 + 95)) (skip (s % 95 + 95)) (x + 3 - 3) = extend j (429 * (x + 3) + (s % 95 + 95)) c w ((429 * (x + 3) + (s % 95 + 95)) / 429) (item s) (skip s) x
      have g : s % 95 + 95 < 285 := by omega
      congr 1
      --> ⊢ x + 3 = (429 * (x + 3) + (s % 95 + 95)) / 429
      exacts [by omega, by ext; simp [item, h, g], by simp [skip, h, g]]
    --> h : ¬s < 285
    · rw [show item s x + skip s = 429 * ((x + 14) / 48) + (287 + 3 * ((x + 14) % 48)) by simp only [item, skip, h, place, if_false]; /-> ⊢ 429 * ((x + 14) / 48) + (286 + 3 * ((x + 14) % 48)) + 1 = 429 * ((x + 14) / 48) + (287 + 3 * ((x + 14) % 48)) -/ omega,
        T_body _ _ _ _ _ (by omega), body, if_neg (by omega), if_neg (by omega), if_neg (by omega), if_neg (by omega), if_pos (by omega)]
      --> ⊢ extend j (429 * ((x + 14) / 48) + (287 + 3 * ((x + 14) % 48))) c w ((x + 14) / 48) (item (287 + 3 * ((x + 14) % 48))) (skip (287 + 3 * ((x + 14) % 48))) (48 * ((x + 14) / 48) + (287 + 3 * ((x + 14) % 48) - 285) / 3 - 14) = extend j (429 * ((x + 14) / 48) + (287 + 3 * ((x + 14) % 48))) c w ((429 * ((x + 14) / 48) + (287 + 3 * ((x + 14) % 48))) / 429) (item s) (skip s) x
      have g : ¬287 + 3 * ((x + 14) % 48) < 285 := by omega
      congr 1
      --> ⊢ (x + 14) / 48 = (429 * ((x + 14) / 48) + (287 + 3 * ((x + 14) % 48))) / 429
      exacts [by omega, by ext; simp [item, h, g], by simp [skip, h, g], by omega]
  have pos : 0 < skip s := by unfold skip; /-> ⊢ 0 < if s < 285 then 95 else 1 -/ split_ifs <;> omega
  have z := And.intro (show 0 < item s x + skip s by omega) (split_zero j (limbs j ((item s x + skip s) / 429)))
  --> z : 0 < item s x + skip s ∧ Split j 0 (limbs j ((item s x + skip s) / 429))
  have := item_le s (Nat.sub_le x c)
  --> this : item s (x - c) ≤ item s x
  rw [total]
  --> ⊢ ∑ w ∈ range (limbs j ((item s x + skip s) / 429) + 1), T j (item s x + skip s) c w = …
  simp only [e, extend, sum_upto le_rfl, sum_add_distrib]
  --> ⊢ (∑ x_1 ∈ …, times j (item s x + skip s) c x_1 ((item s x + skip s) / 429) (item s (x - c)) 0 (item s x) 0 + ∑ x_1 ∈ range (limbs j ((item s x + skip s) / 429) + 1), if c < x then running j (item s x + skip s) c x_1 ((item s x + skip s) / 429) (item s (x - (c + 1)) + skip s) else 0) = …
  rw [times_sum (V.ready hB (by omega)) z (V.ready hB (by omega)) z, T_zero, T_zero, add_zero, add_zero]
  --> ⊢ (… + ∑ x_1 ∈ range (limbs j ((item s x + skip s) / 429) + 1), if c < x then running j (item s x + skip s) c x_1 ((item s x + skip s) / 429) (item s (x - (c + 1)) + skip s) else 0) = T j (item s (x - c)) 0 0 * T j (item s x) (1 - c) 0 + …
  split_ifs with h
  --> h : c < x  ⊢ … + ∑ x_1 ∈ …, … = … + …
  · rw [V.running_sum c hB (Nat.add_lt_add_right (item_lt s (by omega)) _)]
  --> h : ¬c < x  ⊢ … + ∑ x ∈ …, 0 = … + 0
  · rw [sum_const_zero]

lemma Valid.convolve_sum {c p B s last pairs : ℕ} (hc : c < 2) (eB : p / 429 = B) (hB : B ≤ (n + 15) / 48)
    (h : pairs = 0 ∨ item s last + skip s < p) (le : 2 * pairs ≤ last + 2) :
    ∑ w ∈ range (limbs j B + 1), ∑ h ∈ range 8, convolve j p c w B (item s) (skip s) last pairs h = ∑ i ∈ range pairs,
      (prodAt j c (item s i) (item s (last - i)) + if i = last - i then 0 else prodAt j c (item s (last - i)) (item s i)) := by
  rcases h with rfl | h
  --> le : 2 * 0 ≤ last + 2
  --> ⊢ ∑ w ∈ range (limbs j B + 1), ∑ h ∈ range 8, convolve j p c w B (item s) (skip s) last 0 h = ∑ i ∈ range 0, …
  · simp [convolve, hands]
  --> h : item s last + skip s < p
  subst eB
  --> hB : p / 429 ≤ (n + 15) / 48
  --> ⊢ ∑ w ∈ range (limbs j (p / 429) + 1), ∑ h ∈ range 8, convolve j p c w (p / 429) (item s) (skip s) last pairs h = …
  have ok {x} (hx : x ≤ last) := V.ready (s := s) (x := x) hB (by have := item_le s hx; /-> x : ℕ;  hx : x ≤ last;  this : item s x ≤ item s last  ⊢ item s x < p -/ omega)
  --> ok : ∀ {x : ℕ}, x ≤ last → item s x < p ∧ Split j (item s x) (limbs j (p / 429))
  have run {x} (hx : x ≤ last) := V.running_sum (q := item s x + skip s) c hB (by have := item_le s hx; /-> x : ℕ;  hx : x ≤ last;  this : item s x ≤ item s last  ⊢ item s x + skip s < p -/ omega)
  --> run : ∀ {x : ℕ}, x ≤ last → ∑ w ∈ range (limbs j (p / 429) + 1), running j p c w (p / 429) (item s x + skip s) = total j c (item s x + skip s)
  have z := And.intro (show 0 < p by omega) (split_zero j (limbs j (p / 429)))
  --> z : 0 < p ∧ Split j 0 (limbs j (p / 429))
  simp only [convolve, sum_add_distrib (s := range 8), hands, sum_ite_eq', mem_range, show 0 < 8 by omega, if_true]
  have g1 := Nat.mul_div_le (min pairs ((last + 1) / 2)) (c + 1)
  --> g1 : (c + 1) * (min pairs ((last + 1) / 2) / (c + 1)) ≤ min pairs ((last + 1) / 2)  ⊢ (long)
  have g2 := Nat.lt_mul_div_succ (min pairs ((last + 1) / 2)) c.succ_pos
  --> g2 : min pairs ((last + 1) / 2) < c.succ * (min pairs ((last + 1) / 2) / c.succ + 1)  ⊢ (long)
  rw [Nat.mul_succ, Nat.succ_eq_add_one] at g2
  --> g2 : min pairs ((last + 1) / 2) < (c + 1) * (min pairs ((last + 1) / 2) / (c + 1)) + (c + 1)
  --> ⊢ (long)
  generalize min pairs ((last + 1) / 2) / (c + 1) = G at *
  --> G : ℕ;  g1 : (c + 1) * G ≤ min pairs ((last + 1) / 2)
  --> g2 : min pairs ((last + 1) / 2) < (c + 1) * G + (c + 1)  ⊢ (long)
  have wino := winograd (last := last) hc (fun e x => T j (item s x) e 0) (fun x => total j c (item s x + skip s))
    (fun x hx => V.total_eq c (by have := item_le s hx; omega)) G (by omega)
  have lt (i) (hi : i ∈ range G) : (c + 1) * i + c ≤ last := by
    have := Nat.mul_le_mul_left (c + 1) (mem_range.1 hi)
    --> this : (c + 1) * i.succ ≤ (c + 1) * G
    rw [Nat.mul_succ] at this; /-> this : (c + 1) * i + (c + 1) ≤ (c + 1) * G -/ omega
  rw [sum_add_distrib, sum_sub_distrib, sum_comm, sum_comm (s := range (limbs j _ + 1)),
    sum_congr rfl fun i hi => times_sum (ok (Nat.le_of_add_right_le (lt i hi))) (ok (x := last - (c + 1) * i - c) (by omega))
      (ok (lt i hi)) (ok (Nat.sub_le last ((c + 1) * i))),
    wino, sum_ite_irrel, sum_const_zero, sum_sub_distrib, sum_add_distrib (s := range (limbs j _ + 1)), run (by omega), run le_rfl,
    run (by omega), add_add_sub_cancel, show range pairs = range ((c + 1) * G + (pairs - (c + 1) * G)) by congr 1; omega, sum_range_add]
  congr 1 <;> refine sum_congr rfl fun i hi => ?_ <;> rw [mem_range] at hi
  --> i : ℕ;  hi : i < (c + 1) * G
  --> ⊢ T j (item s i) 0 0 * T j (item s (last - i)) (1 - c) 0 * (1 / 2) ^ c + T j (item s (last - i)) 0 0 * T j (item s i) (1 - c) 0 * (1 / 2) ^ c = … + …
  · rw [if_neg (by omega), prodAt, prodAt]
  --> i : ℕ;  hi : i < pairs - (c + 1) * G
  --> ⊢ (∑ x ∈ range (limbs j (p / 429) + 1), times j p c x (p / 429) (item s ((c + 1) * G + i)) 0 (item s (last - ((c + 1) * G + i))) 0 * if 2 * ((c + 1) * G + i) = last then (1 / 2) ^ c else 1) = prodAt j c (item s ((c + 1) * G + i)) (item s (last - ((c + 1) * G + i))) + if (c + 1) * G + i = last - ((c + 1) * G + i) then 0 else prodAt j c (item s (last - ((c + 1) * G + i))) (item s ((c + 1) * G + i))
  · rw [← sum_mul, times_sum (ok (by omega)) z (ok (by omega)) z, T_zero, T_zero, prodAt, prodAt]
    --> ⊢ ((T j (item s ((c + 1) * G + i)) 0 0 + 0) * (T j (item s (last - ((c + 1) * G + i))) (1 - c) 0 + 0) * …) = T j (item s ((c + 1) * G + i)) 0 0 * T j (item s (last - ((c + 1) * G + i))) (1 - c) 0 * (1 / 2) ^ c + if … then 0 else T j (item s (last - ((c + 1) * G + i))) 0 0 * T j (item s ((c + 1) * G + i)) (1 - c) 0 * (1 / 2) ^ c
    split_ifs
    --> h✝¹ : 2 * ((c + 1) * G + i) = last;  h✝ : (c + 1) * G + i = last - ((c + 1) * G + i)
    --> ⊢ … * (1 / 2) ^ c = … + 0
    · ring
    --> h✝¹ : 2 * ((c + 1) * G + i) = last;  h✝ : ¬(c + 1) * G + i = last - ((c + 1) * G + i)
    --> ⊢ … * (1 / 2) ^ c = … + …
    · omega
    --> h✝¹ : ¬2 * ((c + 1) * G + i) = last;  h✝ : (c + 1) * G + i = last - ((c + 1) * G + i)
    --> ⊢ (T j (item s ((c + 1) * G + i)) 0 0 + 0) * (T j (item s (last - ((c + 1) * G + i))) (1 - c) 0 + 0) * 1 = T j (item s ((c + 1) * G + i)) 0 0 * T j (item s (last - ((c + 1) * G + i))) (1 - c) 0 * (1 / 2) ^ c + 0
    · omega
    --> h✝¹ : ¬2 * ((c + 1) * G + i) = last;  h✝ : ¬(c + 1) * G + i = last - ((c + 1) * G + i)
    --> ⊢ (T j (item s ((c + 1) * G + i)) 0 0 + 0) * (T j (item s (last - ((c + 1) * G + i))) (1 - c) 0 + 0) * 1 = T j (item s ((c + 1) * G + i)) 0 0 * T j (item s (last - ((c + 1) * G + i))) (1 - c) 0 * (1 / 2) ^ c + T j (item s (last - ((c + 1) * G + i))) 0 0 * T j (item s ((c + 1) * G + i)) (1 - c) 0 * (1 / 2) ^ c
    · obtain rfl : c = 1 := by omega
      --> ⊢ (T j (item s ((1 + 1) * G + i)) 0 0 + 0) * (T j (item s (last - ((1 + 1) * G + i))) (1 - 1) 0 + 0) * 1 = T j (item s ((1 + 1) * G + i)) 0 0 * T j (item s (last - ((1 + 1) * G + i))) (1 - 1) 0 * (1 / 2) ^ 1 + T j (item s (last - ((1 + 1) * G + i))) 0 0 * T j (item s ((1 + 1) * G + i)) (1 - 1) 0 * (1 / 2) ^ 1
      ring

lemma Valid.products {c t B K' : ℕ} (hc : c < 2) (ht : t < 95) (hB : B ≤ (n + 15) / 48) (hK : limbs j B ≤ K') :
    ∑ w ∈ range (K' + 1), T j (429 * B + (190 + t)) c w =
      weight t * ∑ i ∈ range (B - 2), prodAt j c (429 * (i + 3) + t) (429 * (B - 2 - 1 - i + 3) + t) := by
  rw [← fold _ fun i i' => prodAt j c (429 * (i + 3) + t) (429 * (i' + 3) + t)]
  --> ⊢ … = weight t * ∑ i ∈ range ((B - 2 + 1) / 2), (… + if i = B - 2 - 1 - i then 0 else prodAt j c (429 * (B - 2 - 1 - i + 3) + t) (429 * (i + 3) + t))
  have lt : 190 + t < 285 := by omega
  have it (x) : item (190 + t) x = 429 * (x + 3) + t := by rw [item, if_pos lt]; /-> ⊢ 429 * (x + 3) + (190 + t) % 95 = 429 * (x + 3) + t -/ omega
  simp only [T_body _ _ _ B (190 + t) (by omega), body, if_neg (show ¬190 + t < 95 by omega), if_neg (show ¬190 + t < 190 by omega),
    if_pos lt, Nat.add_sub_cancel_left, sum_upto hK]
  --> ⊢ ∑ w ∈ range (limbs j B + 1), weight t * ∑ h ∈ range 8, convolve j (429 * B + (190 + t)) c w B (item (190 + t)) (skip (190 + t)) (B - 3) ((B - 1) / 2) h = …
  rw [← mul_sum, V.convolve_sum hc (by omega) hB (by rw [it, skip, if_pos lt]; omega) (by omega), show (B - 2 + 1) / 2 = (B - 1) / 2 by omega]
  --> ⊢ weight t * ∑ i ∈ range ((B - 1) / 2), (prodAt j c (item (190 + t) i) (item (190 + t) (B - 3 - i)) + if i = B - 3 - i then 0 else prodAt j c (item (190 + t) (B - 3 - i)) (item (190 + t) i)) = weight t * ∑ i ∈ range ((B - 1) / 2), …
  simp only [it, Nat.sub_sub B 2 1]

/-- Interpolation recovers the terms of the convolution whose blocks add up to `B`. -/
lemma Valid.far {c B K' r k : ℕ} (hc : c < 2) (hB : B ≤ (n + 15) / 48) (hK : limbs j B ≤ K') (hr : r < 96)
    (hk : B < 3 ∨ k + 14 = 48 * B + r) :
    ∑ t ∈ range 95, L r t * ∑ w ∈ range (K' + 1), T j (429 * B + (190 + t)) c w = common * ∑ x ∈ range (k - 1),
      if 64 ≤ x ∧ 64 ≤ k - 2 - x ∧ (x - 64) / 48 + (k - 2 - x - 64) / 48 + 3 = B then prodAt j c (place x) (place (k - 2 - x)) else 0 := by
  let F (x : ℕ × ℕ × ℕ) := prodAt j c (place (64 + 48 * x.1 + x.2.1)) (place (64 + 48 * (B - 2 - 1 - x.1) + x.2.2))
  calc _ = ∑ t ∈ range 95, ∑ x ∈ range (B - 2) ×ˢ range 48 ×ˢ range 48, L r t * weight t * E t x.2.1 * E t x.2.2 * F x := by
        refine sum_congr rfl fun t ht => ?_
        --> t : ℕ;  ht : t ∈ range 95
        --> ⊢ L r t * ∑ w ∈ range (K' + 1), T j (429 * B + (190 + t)) c w = ∑ x ∈ range (B - 2) ×ˢ range 48 ×ˢ range 48, L r t * weight t * E t x.2.1 * E t x.2.2 * F x
        rw [mem_range] at ht
        --> ht : t < 95
        rw [V.products hc ht hB hK]
        --> ⊢ L r t * (weight t * ∑ i ∈ range (B - 2), prodAt j c (429 * (i + 3) + t) (429 * (B - 2 - 1 - i + 3) + t)) = …
        simp only [prodAt, image_eq ht _ (Nat.zero_le _), sum_mul_sum]
        --> ⊢ L r t * (weight t * ∑ i ∈ range (B - 2), (∑ i_1 ∈ range 48, ∑ j_1 ∈ range 48, E t i_1 * T j (place (64 + 48 * i + i_1)) 0 0 * (E t j_1 * T j (place (64 + 48 * (B - 2 - 1 - i) + j_1)) (1 - c) 0)) * (1 / 2) ^ c) = …
        simp only [sum_product, mul_sum, sum_mul, F, prodAt]
        --> ⊢ ∑ x ∈ range (B - 2), ∑ x_1 ∈ range 48, ∑ i ∈ range 48, L r t * (weight t * (E t x_1 * T j (place (64 + 48 * x + x_1)) 0 0 * (E t i * T j (place (64 + 48 * (B - 2 - 1 - x) + i)) (1 - c) 0) * (1 / 2) ^ c)) = ∑ x ∈ range (B - 2), ∑ x_1 ∈ range 48, ∑ x_2 ∈ range 48, L r t * weight t * E t x_1 * E t x_2 * (T j (place (64 + 48 * x + x_1)) 0 0 * T j (place (64 + 48 * (B - 2 - 1 - x) + x_2)) (1 - c) 0 * (1 / 2) ^ c)
        exact sum_congr rfl fun _ _ => sum_congr rfl fun _ _ => sum_congr rfl fun _ _ => by ring
    _ = common * ∑ x ∈ range (B - 2) ×ˢ range 48 ×ˢ range 48, if x.2.1 + x.2.2 = r then F x else 0 := by
        rw [sum_comm, mul_sum]
        --> ⊢ ∑ y ∈ …, ∑ x ∈ range 95, L r x * weight x * E x y.2.1 * E x y.2.2 * F y = ∑ i ∈ …, common * if i.2.1 + i.2.2 = r then F i else 0
        refine sum_congr rfl fun x hx => ?_
        --> x : ℕ × ℕ × ℕ;  hx : x ∈ range (B - 2) ×ˢ range 48 ×ˢ range 48
        --> ⊢ ∑ x_1 ∈ range 95, L r x_1 * weight x_1 * E x_1 x.2.1 * E x_1 x.2.2 * F x = common * if x.2.1 + x.2.2 = r then F x else 0
        simp only [mem_product, mem_range] at hx
        --> hx : x.1 < B - 2 ∧ x.2.1 < 48 ∧ x.2.2 < 48
        rw [← sum_mul, V.toom r hr _ hx.2.1 _ hx.2.2]; /-> ⊢ (if x.2.1 + x.2.2 = r then common else 0) * F x = common * if x.2.1 + x.2.2 = r then F x else 0 -/ simp
    _ = _ := by
        rw [← sum_filter, ← sum_filter]
        --> ⊢ common * ∑ a ∈ … with a.2.1 + a.2.2 = r, F a = common * ∑ a ∈ range (k - 1) with 64 ≤ a ∧ 64 ≤ k - 2 - a ∧ (a - 64) / 48 + (k - 2 - a - 64) / 48 + 3 = B, prodAt j c (place a) (place (k - 2 - a))
        congr 1
        --> ⊢ ∑ a ∈ range (B - 2) ×ˢ range 48 ×ˢ range 48 with a.2.1 + a.2.2 = r, F a = ∑ a ∈ range (k - 1) with 64 ≤ a ∧ 64 ≤ k - 2 - a ∧ (a - 64) / 48 + (k - 2 - a - 64) / 48 + 3 = B, prodAt j c (place a) (place (k - 2 - a))
        refine sum_nbij' (fun x => 64 + 48 * x.1 + x.2.1) (fun x => ((x - 64) / 48, (x - 64) % 48, (k - 2 - x - 64) % 48))
          ?_ ?_ ?_ ?_ ?_ <;> simp only [Prod.forall, mem_filter, mem_product, mem_range, Prod.mk.injEq]
        --> ⊢ ∀ (a a_1 b : ℕ), (a < B - 2 ∧ a_1 < 48 ∧ b < 48) ∧ a_1 + b = r → 64 + 48 * a + a_1 < k - 1 ∧ 64 ≤ 64 + 48 * a + a_1 ∧ 64 ≤ k - 2 - (64 + 48 * a + a_1) ∧ (64 + 48 * a + a_1 - 64) / 48 + (k - 2 - (64 + 48 * a + a_1) - 64) / 48 + 3 = B
        iterate 4 omega
        --> ⊢ ∀ (a a_1 b : ℕ), (a < B - 2 ∧ a_1 < 48 ∧ b < 48) ∧ a_1 + b = r → F (a, a_1, b) = prodAt j c (place (64 + 48 * a + a_1)) (place (k - 2 - (64 + 48 * a + a_1)))
        intro i a b h
        --> i a b : ℕ;  h : (i < B - 2 ∧ a < 48 ∧ b < 48) ∧ a + b = r
        --> ⊢ F (i, a, b) = prodAt j c (place (64 + 48 * i + a)) (place (k - 2 - (64 + 48 * i + a)))
        rw [show k - 2 - (64 + 48 * i + a) = 64 + 48 * (B - 2 - 1 - i) + b by omega]

lemma Valid.near {c k s : ℕ} (hc : c < 2) (k2 : 2 ≤ k) (hB : (k + 14) / 48 ≤ (n + 15) / 48) (hs : ¬s < 285) :
    ∑ w ∈ range (limbs j ((k + 14) / 48) + 1), ∑ h ∈ range 8,
      convolve j (place k - 1) c w ((k + 14) / 48) (item s) (skip s) (k - 2) (min 64 (k / 2)) h =
      ∑ x ∈ range (k - 1), if x < 64 ∨ k - 2 - x < 64 then prodAt j c (place x) (place (k - 2 - x)) else 0 := by
  have f := fold (k - 1) fun x y => if x < 64 ∨ y < 64 then prodAt j c (place x) (place y) else 0
  --> f : ∑ i ∈ range ((k - 1 + 1) / 2), ((if i < 64 ∨ k - 1 - 1 - i < 64 then prodAt j c (place i) (place (k - 1 - 1 - i)) else 0) + if i = k - 1 - 1 - i then 0 else if k - 1 - 1 - i < 64 ∨ i < 64 then prodAt j c (place (k - 1 - 1 - i)) (place i) else 0) = ∑ i ∈ range (k - 1), if i < 64 ∨ k - 1 - 1 - i < 64 then prodAt j c (place i) (place (k - 1 - 1 - i)) else 0
  rw [show k - 1 - 1 = k - 2 from rfl] at f
  --> f : ∑ i ∈ range ((k - 1 + 1) / 2), ((if i < 64 ∨ k - 2 - i < 64 then prodAt j c (place i) (place (k - 2 - i)) else 0) + if i = k - 2 - i then 0 else if k - 2 - i < 64 ∨ i < 64 then prodAt j c (place (k - 2 - i)) (place i) else 0) = ∑ i ∈ range (k - 1), if i < 64 ∨ k - 2 - i < 64 then prodAt j c (place i) (place (k - 2 - i)) else 0
  rw [← f, V.convolve_sum hc (by unfold place; omega) hB (.inr (by rw [item, skip, if_neg hs, if_neg hs]; exact place_lt (by omega))) (by omega)]
  --> ⊢ ∑ i ∈ range (min 64 (k / 2)), (prodAt j c (item s i) (item s (k - 2 - i)) + if i = k - 2 - i then 0 else prodAt j c (item s (k - 2 - i)) (item s i)) = ∑ i ∈ range ((k - 1 + 1) / 2), ((if i < 64 ∨ k - 2 - i < 64 then prodAt j c (place i) (place (k - 2 - i)) else 0) + if i = k - 2 - i then 0 else if k - 2 - i < 64 ∨ i < 64 then prodAt j c (place (k - 2 - i)) (place i) else 0)
  refine sum_subset_zero_on_sdiff (range_mono (by omega)) (fun i hi => ?_) fun i hi => ?_ <;> simp only [mem_sdiff, mem_range] at hi
  --> i : ℕ;  hi : i < (k - 1 + 1) / 2 ∧ ¬i < min 64 (k / 2)
  --> ⊢ ((if i < 64 ∨ k - 2 - i < 64 then prodAt j c (place i) (place (k - 2 - i)) else 0) + if i = k - 2 - i then 0 else if k - 2 - i < 64 ∨ i < 64 then prodAt j c (place (k - 2 - i)) (place i) else 0) = 0
  · simp [show ¬i < 64 by omega, show ¬k - 2 - i < 64 by omega]
  --> i : ℕ;  hi : i < min 64 (k / 2)
  --> ⊢ (prodAt j c (item s i) (item s (k - 2 - i)) + if i = k - 2 - i then 0 else prodAt j c (item s (k - 2 - i)) (item s i)) = (if i < 64 ∨ k - 2 - i < 64 then prodAt j c (place i) (place (k - 2 - i)) else 0) + if i = k - 2 - i then 0 else if k - 2 - i < 64 ∨ i < 64 then prodAt j c (place (k - 2 - i)) (place i) else 0
  · simp only [show i < 64 by omega, true_or, or_true, if_true, item, if_neg hs]

lemma Valid.recurrence {c k : ℕ} (hc : c < 2) (k2 : 2 ≤ k) (hk : k ≤ n + 1) :
    ∑ i ∈ range 5, band j k i * T j (place (k - i)) c 0 = source j c * ∑ x ∈ range (k - 1), prodAt j c (place x) (place (k - 2 - x)) := by
  have hB : (k + 14) / 48 ≤ (n + 15) / 48 := by omega
  have le := V.anti (Nat.sub_le _ 1) hB
  --> le : limbs j ((k + 14) / 48) ≤ limbs j ((k + 14) / 48 - 1)
  have e := (eq_div_iff (V.pivot_pos k).ne').1 (V.remainder hB c (Nat.zero_le _))
  --> e : (∑ i ∈ range 0, T j (place k) c (2 * i + 1) + T j (place k) c (2 * 0)) * pivot j k = ∑ w ∈ range (limbs j ((k + 14) / 48 - 1) + 1), T j (place k - 1) c w
  have near := V.near (s := 285 + 3 * ((k + 14) % 48)) hc k2 hB (by omega)
  --> near : ∑ w ∈ range (limbs j ((k + 14) / 48) + 1), ∑ h ∈ range 8, convolve j (place k - 1) c w ((k + 14) / 48) (item (285 + 3 * ((k + 14) % 48))) (skip (285 + 3 * ((k + 14) % 48))) (k - 2) (min 64 (k / 2)) h = ∑ x ∈ range (k - 1), if x < 64 ∨ k - 2 - x < 64 then prodAt j c (place x) (place (k - 2 - x)) else 0
  have split (i) := (V.split_coef (k := k - (i + 1)) (by omega) hB).sum c
  --> split : ∀ (i : ℕ), ∑ w ∈ range (limbs j ((k + 14) / 48) + 1), T j (place (k - (i + 1))) c (if w < limbs j ((k + 14) / 48) then 2 * w + 1 else 2 * w) = T j (place (k - (i + 1))) c 0
  have ep : place k - 1 = 429 * ((k + 14) / 48) + (285 + 3 * ((k + 14) % 48)) := by unfold place; /-> ⊢ 429 * ((k + 14) / 48) + (286 + 3 * ((k + 14) % 48)) - 1 = 429 * ((k + 14) / 48) + (285 + 3 * ((k + 14) % 48)) -/ omega
  have ek := Nat.div_add_mod (k + 14) 48
  --> ek : 48 * ((k + 14) / 48) + (k + 14) % 48 = k + 14
  have hr := Nat.mod_lt (k + 14) (show 0 < 48 by omega)
  --> hr : (k + 14) % 48 < 48
  have lt (i) : place (k - (i + 1)) < place k - 1 := Nat.lt_of_succ_lt (place_lt (by omega))
  generalize (k + 14) / 48 = B, (k + 14) % 48 = r at *
  --> B r : ℕ;  hB : B ≤ (n + 15) / 48;  le : limbs j B ≤ limbs j (B - 1)
  --> e : … = ∑ w ∈ range (limbs j (B - 1) + 1), T j (place k - 1) c w
  --> near : ∑ w ∈ range (limbs j B + 1), ∑ h ∈ range 8, convolve j (place k - 1) c w B (item (285 + 3 * r)) (skip (285 + 3 * r)) (k - 2) (min 64 (k / 2)) h = …
  --> split : ∀ (i : ℕ), ∑ w ∈ range (limbs j B + 1), T j (place (k - (i + 1))) c (if w < limbs j B then 2 * w + 1 else 2 * w) = T j (place (k - (i + 1))) c 0
  --> ep : place k - 1 = 429 * B + (285 + 3 * r);  ek : 48 * B + r = k + 14;  hr : r < 48
  have raw (w) (hw : ¬limbs j (B - 1) < w) : T j (place k - 1) c w =
      source j c * ((if limbs j B < w then 0 else common * ∑ h ∈ range 8,
        convolve j (place k - 1) c w B (item (285 + 3 * r)) (skip (285 + 3 * r)) (k - 2) (min 64 (k / 2)) h) +
        (∑ t ∈ range 95, L r t * T j (429 * B + (190 + t)) c w + ∑ t ∈ range 95, L (r + 48) t * T j (429 * (B - 1) + (190 + t)) c w)) -
      if limbs j B < w then 0 else
        common * ∑ i ∈ range 4, band j k (i + 1) * T j (place (k - (i + 1))) c (if w < limbs j B then 2 * w + 1 else 2 * w) := by
    rw [ep, T_body _ _ _ _ _ (by omega), ← ep, show (285 + 3 * r - 285) / 3 = r by omega, show 48 * B + r - 14 = k by omega, body,
      if_neg (by omega), if_neg (by omega), if_neg (by omega), if_pos (by omega), if_neg hw, if_neg (by omega), sum_add_distrib, sum_ite_irrel,
      sum_const_zero, ← mul_sum, hands,
      ← sum_add_distrib]
    simp only [scaled, lt, if_true]
    congr 3
    --> ⊢ ∑ i ∈ range 95, ((if 429 * B + (190 + i) < place k - 1 then L r i * T j (429 * B + (190 + i)) c w else 0) + if 429 * (B - 1) + (190 + i) < place k - 1 then L (r + 48) i * T j (429 * (B - 1) + (190 + i)) c w else 0) = ∑ x ∈ range 95, (L r x * T j (429 * B + (190 + x)) c w + L (r + 48) x * T j (429 * (B - 1) + (190 + x)) c w)
    exact sum_congr rfl fun t ht => by rw [mem_range] at ht; /-> t : ℕ;  ht : t < 95  ⊢ ((if 429 * B + (190 + t) < place k - 1 then L r t * T j (429 * B + (190 + t)) c w else 0) + if 429 * (B - 1) + (190 + t) < place k - 1 then L (r + 48) t * T j (429 * (B - 1) + (190 + t)) c w else 0) = L r t * T j (429 * B + (190 + t)) c w + L (r + 48) t * T j (429 * (B - 1) + (190 + t)) c w -/ rw [if_pos (by omega), if_pos (by omega)]
  rw [sum_range_zero, sum_congr rfl fun w hw => raw w (by rw [mem_range] at hw; omega), sum_sub_distrib, sum_upto le,
    ← mul_sum, ← mul_sum, sum_add_distrib, sum_add_distrib, sum_upto le, ← mul_sum, near, sum_comm, sum_comm (s := range (limbs j (B - 1) + 1)),
    sum_comm (s := range (limbs j B + 1)), pivot, if_neg (by omega)] at e
  simp only [← mul_sum, split] at e
  rw [V.far (k := k) hc hB le (by omega) (by omega), V.far (k := k) hc (by omega) le_rfl (by omega) (by omega), ← mul_add, ← mul_add,
    ← sum_add_distrib, ← sum_add_distrib, sum_congr (g := fun x => prodAt j c (place x) (place (k - 2 - x))) rfl] at e
  --> e : (0 + T j (place k) c (2 * 0)) * (common * band j k 0) = source j c * (common * ∑ x ∈ range (k - 1), prodAt j c (place x) (place (k - 2 - x))) - common * ∑ x ∈ range 4, band j k (x + 1) * T j (place (k - (x + 1))) c 0
  · refine mul_left_cancel₀ V.pos.ne' ?_
    --> ⊢ common * … = common * (source j c * …)
    rw [sum_range_succ', Nat.sub_zero]; /-> ⊢ common * (∑ k_1 ∈ range 4, band j k (k_1 + 1) * T j (place (k - (k_1 + 1))) c 0 + band j k 0 * T j (place k) c 0) = … -/ linear_combination e
  --> ⊢ ∀ x ∈ range (k - 1), (if x < 64 ∨ k - 2 - x < 64 then … else 0) + ((if 64 ≤ x ∧ 64 ≤ k - 2 - x ∧ (x - 64) / 48 + (k - 2 - x - 64) / 48 + 3 = B then prodAt j c (place x) (place (k - 2 - x)) else 0) + if 64 ≤ x ∧ 64 ≤ k - 2 - x ∧ (x - 64) / 48 + (k - 2 - x - 64) / 48 + 3 = B - 1 then prodAt j c (place x) (place (k - 2 - x)) else 0) = prodAt j c (place x) (place (k - 2 - x))
  · intro x _
    --> x : ℕ;  a✝ : x ∈ range (k - 1)
    split_ifs <;> first | omega | simp

end Bos
end

/-! ## Truncated power series -/

noncomputable section
namespace Bos
open Finset PowerSeries

/-- The partial sums of `f` at `x` approach `v` geometrically, up to order `n`. -/
def Sums (n : ℕ) (x : ℝ) (f : ℝ⟦X⟧) (v B : ℝ) : Prop :=
  ∀ m ≤ n, |v - ∑ k ∈ range m, coeff k f * x ^ k| ≤ B * (1 / 4) ^ m

section
variable {n : ℕ} {x v w A B : ℝ} {f g : ℝ⟦X⟧}

lemma Sums.bound (h : Sums n x f v A) : |v| ≤ A := by simpa using h 0 n.zero_le

lemma Sums.zero (h : Sums n x f v A) (e : ∀ k < n, coeff k f = 0) : |v| ≤ A * (1 / 4) ^ n := by
  have := h n le_rfl
  --> this : |v - ∑ k ∈ range n, (coeff k) f * x ^ k| ≤ A * (1 / 4) ^ n
  rwa [sum_eq_zero fun k hk => by rw [e k (mem_range.1 hk), zero_mul], sub_zero] at this

lemma Sums.add (h : Sums n x f v A) (k : Sums n x g w B) : Sums n x (f + g) (v + w) (A + B) := fun m hm => by
  --> ⊢ |v + w - ∑ k ∈ range m, (coeff k) (f + g) * x ^ k| ≤ (A + B) * (1 / 4) ^ m
  simp only [map_add, add_mul, sum_add_distrib]
  --> ⊢ |v + w - (∑ x_1 ∈ range m, (coeff x_1) f * x ^ x_1 + ∑ x_1 ∈ range m, (coeff x_1) g * x ^ x_1)| ≤ A * (1 / 4) ^ m + B * (1 / 4) ^ m
  grw [add_sub_add_comm, abs_add_le, h m hm, k m hm]

lemma Sums.smul (h : Sums n x f v A) (a : ℝ) (ha : |a| ≤ 32) : Sums n x (C a * f) (a * v) (32 * A) := fun m hm => by
  --> ⊢ |a * v - ∑ k ∈ range m, (coeff k) (C a * f) * x ^ k| ≤ 32 * A * (1 / 4) ^ m
  simp only [coeff_C_mul, mul_assoc, ← mul_sum, ← mul_sub, abs_mul]
  --> ⊢ |a| * |v - ∑ i ∈ range m, (coeff i) f * x ^ i| ≤ 32 * (A * (1 / 4) ^ m)
  exact mul_le_mul ha (h m hm) (abs_nonneg _) (by norm_num)

lemma Sums.shift (h : Sums n x f v A) (hx : |x| ≤ 1 / 4) : Sums n x (X * f) (x * v) A := fun m hm => by
  --> ⊢ |x * v - ∑ k ∈ range m, (coeff k) (X * f) * x ^ k| ≤ A * (1 / 4) ^ m
  cases m with
  --> hm : 0 ≤ n  ⊢ |x * v - ∑ k ∈ range 0, (coeff k) (X * f) * x ^ k| ≤ A * (1 / 4) ^ 0
  | zero => simpa using (mul_le_of_le_one_left (abs_nonneg v) (by linarith)).trans h.bound
  | succ m =>
    --> hm : m + 1 ≤ n  ⊢ |x * v - ∑ k ∈ range (m + 1), (coeff k) (X * f) * x ^ k| ≤ A * (1 / 4) ^ (m + 1)
    simp only [sum_range_succ', coeff_succ_X_mul, coeff_zero_X_mul, zero_mul, add_zero, _root_.pow_succ', mul_left_comm _ x,
      ← mul_sum, ← mul_sub, abs_mul, mul_left_comm A]
    --> ⊢ |x| * |v - ∑ i ∈ range m, (coeff i) f * x ^ i| ≤ 1 / 4 * (A * (1 / 4) ^ m)
    exact mul_le_mul hx (h m (by omega)) (abs_nonneg _) (by norm_num)

lemma Sums.mul (hn : n ≤ 40000) (h : Sums n x f v A) (k : Sums n x g w B) : Sums n x (f * g) (v * w) (80001 * A * B) := by
  intro m hm
  --> m : ℕ;  hm : m ≤ n
  --> ⊢ |v * w - ∑ k ∈ range m, (coeff k) (f * g) * x ^ k| ≤ 80001 * A * B * (1 / 4) ^ m
  have A0 := (abs_nonneg _).trans h.bound
  --> A0 : 0 ≤ A
  have B0 := (abs_nonneg _).trans k.bound
  --> B0 : 0 ≤ B
  have e : v * w - ∑ k ∈ range m, coeff k (f * g) * x ^ k = (v - ∑ i ∈ range m, coeff i f * x ^ i) * w +
      ∑ i ∈ range m, coeff i f * x ^ i * (w - ∑ j ∈ range (m - i), coeff j g * x ^ j) := by
    have : ∑ k ∈ range m, coeff k (f * g) * x ^ k = ∑ i ∈ range m, coeff i f * x ^ i * ∑ j ∈ range (m - i), coeff j g * x ^ j := by
      simp only [mul_sum, ← sum_range_diag_flip, coeff_mul, Nat.sum_antidiagonal_eq_sum_range_succ_mk, sum_mul]
      --> ⊢ ∑ x_1 ∈ range m, ∑ i ∈ range x_1.succ, (coeff i) f * (coeff (x_1 - i)) g * x ^ x_1 = ∑ m ∈ range m, ∑ k ∈ range (m + 1), (coeff k) f * x ^ k * ((coeff (m - k)) g * x ^ (m - k))
      refine sum_congr rfl fun k _ => sum_congr rfl fun i hi => ?_
      --> k : ℕ;  x✝ : k ∈ range m;  i : ℕ;  hi : i ∈ range (k + 1)
      --> ⊢ (coeff i) f * (coeff (k - i)) g * x ^ k = (coeff i) f * x ^ i * ((coeff (k - i)) g * x ^ (k - i))
      rw [← pow_mul_pow_sub x (mem_range_succ_iff.1 hi)]; /-> ⊢ (coeff i) f * (coeff (k - i)) g * (x ^ i * x ^ (k - i)) = … -/ ring
    simp only [this, mul_sub, sum_sub_distrib, ← sum_mul]; /-> ⊢ v * w - ∑ i ∈ range m, (coeff i) f * x ^ i * … = (v - ∑ i ∈ range m, (coeff i) f * x ^ i) * w + ((∑ i ∈ range m, (coeff i) f * x ^ i) * w - ∑ x_1 ∈ range m, (coeff x_1) f * x ^ x_1 * ∑ j ∈ range (m - x_1), (coeff j) g * x ^ j) -/ ring
  have t : ∀ i ∈ range m, |coeff i f * x ^ i * (w - ∑ j ∈ range (m - i), coeff j g * x ^ j)| ≤ 2 * A * B * (1 / 4) ^ m := by
    intro i hi
    --> i : ℕ;  hi : i ∈ range m
    rw [mem_range] at hi
    --> hi : i < m
    have a := abs_le.1 (h i (by omega))
    --> a : -(A * (1 / 4) ^ i) ≤ v - ∑ k ∈ range i, (coeff k) f * x ^ k ∧ v - ∑ k ∈ range i, (coeff k) f * x ^ k ≤ A * (1 / 4) ^ i
    have b := abs_le.1 (h (i + 1) (by omega))
    --> b : -(A * (1 / 4) ^ (i + 1)) ≤ v - ∑ k ∈ range (i + 1), (coeff k) f * x ^ k ∧ v - ∑ k ∈ range (i + 1), (coeff k) f * x ^ k ≤ A * (1 / 4) ^ (i + 1)
    rw [sum_range_succ, pow_succ] at b
    --> b : -(A * ((1 / 4) ^ i * (1 / 4))) ≤ v - (∑ x_1 ∈ range i, (coeff x_1) f * x ^ x_1 + (coeff i) f * x ^ i) ∧ v - (∑ x_1 ∈ range i, (coeff x_1) f * x ^ x_1 + (coeff i) f * x ^ i) ≤ A * ((1 / 4) ^ i * (1 / 4))
    have : |coeff i f * x ^ i| ≤ 2 * A * (1 / 4) ^ i := by rw [abs_le]; /-> ⊢ -(2 * A * (1 / 4) ^ i) ≤ (coeff i) f * x ^ i ∧ (coeff i) f * x ^ i ≤ 2 * A * (1 / 4) ^ i -/ constructor <;> linarith
    grw [abs_mul, this, k (m - i) (by omega), ← pow_mul_pow_sub _ hi.le]
    --> ⊢ 2 * A * (1 / 4) ^ i * (B * (1 / 4) ^ (m - i)) ≤ 2 * A * B * ((1 / 4) ^ i * (1 / 4) ^ (m - i))
    linarith
  grw [e, abs_add_le, abs_mul, h m hm, k.bound, abs_sum_le_sum_abs, sum_le_sum t, sum_const, card_range, nsmul_eq_mul,
    show (m : ℝ) ≤ 40000 by exact_mod_cast hm.trans hn]
  --> ⊢ A * (1 / 4) ^ m * B + 40000 * (2 * A * B * (1 / 4) ^ m) ≤ 80001 * A * B * (1 / 4) ^ m
  linarith

lemma sums_of_bound {N : ℕ} (hN : n ≤ N) (hx : |x| ≤ 1 / 4) (B0 : 0 ≤ B) (hf : ∀ k < N, |coeff k f| ≤ B) :
    Sums n x f (∑ k ∈ range N, coeff k f * x ^ k) (2 * B) := fun m hm => by
  --> ⊢ |∑ k ∈ range N, (coeff k) f * x ^ k - ∑ k ∈ range m, (coeff k) f * x ^ k| ≤ 2 * B * (1 / 4) ^ m
  have t : ∀ k ∈ Ico m N, |coeff k f * x ^ k| ≤ B * (1 / 4) ^ k := fun k hk => by
    --> k : ℕ;  hk : k ∈ Ico m N  ⊢ |(coeff k) f * x ^ k| ≤ B * (1 / 4) ^ k
    grw [abs_mul, abs_pow, hx, hf k (mem_Ico.1 hk).2]
  grw [← sum_Ico_eq_sub _ (hm.trans hN), abs_sum_le_sum_abs, sum_le_sum t, ← mul_sum,
    geom_sum_Ico_le_of_lt_one (by norm_num) (by norm_num)]
  --> ⊢ B * ((1 / 4) ^ m / (1 - 1 / 4)) ≤ 2 * B * (1 / 4) ^ m
  have : 0 ≤ B * (1 / 4) ^ m := by positivity
  linear_combination 2 / 3 * this
end

/-! ## Each piece nearly solves the equation, in the variable `x` -/

open Numerics

def value (j c d : ℕ) (x : ℝ) : ℝ := ∑ k ∈ range (n + 2 - d), coef j c d k * x ^ k

lemma coef_zero (j c k : ℕ) : coef j c 0 k = T j (place k) c 0 := by rw [coef, if_pos rfl, short_eq]
lemma coef_succ (j c d k : ℕ) : coef j c (d + 1) k = coef j c d (k + 1) * (k + 1) := by
  conv_lhs => rw [coef]
  --> ⊢ (if d + 1 = 0 then short (T j (place k) c 0) unit else coef j c (d + 1 - 1) (k + 1) * ↑(k + 1)) = coef j c d (k + 1) * (↑k + 1)
  simp

lemma value_deriv (j c : ℕ) {d : ℕ} (hd : d < 2) (x : ℝ) : HasDerivAt (value j c d) (value j c (d + 1) x) x := by
  unfold value
  --> ⊢ HasDerivAt (fun x => ∑ k ∈ range (n + 2 - d), coef j c d k * x ^ k) (∑ k ∈ range (n + 2 - (d + 1)), coef j c (d + 1) k * x ^ k) x
  refine (HasDerivAt.fun_sum fun k _ => (hasDerivAt_pow k x).const_mul _).congr_deriv ?_
  --> ⊢ ∑ i ∈ range (n + 2 - d), coef j c d i * (↑i * x ^ (i - 1)) = ∑ k ∈ range (n + 2 - (d + 1)), coef j c (d + 1) k * x ^ k
  rw [show n + 2 - d = n + 2 - (d + 1) + 1 by omega, sum_range_succ']
  --> ⊢ ∑ k ∈ range (n + 2 - (d + 1)), coef j c d (k + 1) * (↑(k + 1) * x ^ (k + 1 - 1)) + coef j c d 0 * (↑0 * x ^ (0 - 1)) = …
  simp only [Nat.cast_zero, zero_mul, mul_zero, add_zero, Nat.add_sub_cancel, coef_succ]
  --> ⊢ ∑ x_1 ∈ range (n + 2 - (d + 1)), coef j c d (x_1 + 1) * (↑(x_1 + 1) * x ^ x_1) = ∑ x_1 ∈ range (n + 2 - (d + 1)), coef j c d (x_1 + 1) * (↑x_1 + 1) * x ^ x_1
  exact sum_congr rfl fun k _ => by push_cast; /-> k : ℕ;  x✝ : k ∈ range (n + 2 - (d + 1))  ⊢ coef j c d (k + 1) * ((↑k + 1) * x ^ k) = coef j c d (k + 1) * (↑k + 1) * x ^ k -/ ring

@[fun_prop] lemma value_cont (j c d : ℕ) : Continuous (value j c d) := by unfold value; /-> ⊢ Continuous fun x => ∑ k ∈ range (n + 2 - d), coef j c d k * x ^ k -/ fun_prop

lemma value_le (j c d : ℕ) {x : ℝ} (hx : |x| ≤ 1 / 4) : |value j c d x| ≤ ∑ k ∈ range (n + 2 - d), |coef j c d k| * (1 / 4) ^ k :=
  (abs_sum_le_sum_abs _ _).trans (sum_le_sum fun k _ => by grw [abs_mul, abs_pow, hx])

variable {j : ℕ}

lemma Valid.ending (V : Valid j) (c : ℕ) {d : ℕ} (hd : d < 2) (side : ℕ) :
    ∑ w ∈ range 8, ending j c d side w = value j c d (if side = 0 then -1 / 4 else 1 / 4) := by
  unfold Numerics.ending value
  --> ⊢ (∑ w ∈ range 8, ∑ k ∈ range (n + 2 - d), ∑ l ∈ range (limbs j ((k + d + 14) / 48) + 1), if word j (k + d) l = w then T j (place (k + d)) c (if l < limbs j ((k + d + 14) / 48) then 2 * l + 1 else 2 * l) * (↑(k + 1) ^ d * … ^ k) else 0) = ∑ k ∈ range (n + 2 - d), coef j c d k * (if side = 0 then -1 / 4 else 1 / 4) ^ k
  rw [sum_comm]
  --> ⊢ (∑ y ∈ range (n + 2 - d), ∑ x ∈ range 8, ∑ l ∈ range (limbs j ((y + d + 14) / 48) + 1), if word j (y + d) l = x then T j (place (y + d)) c (if l < limbs j ((y + d + 14) / 48) then 2 * l + 1 else 2 * l) * (↑(y + 1) ^ d * … ^ y) else 0) = …
  refine sum_congr rfl fun k hk => ?_
  --> k : ℕ;  hk : k ∈ range (n + 2 - d)
  --> ⊢ (∑ x ∈ range 8, ∑ l ∈ range (limbs j ((k + d + 14) / 48) + 1), if word j (k + d) l = x then T j (place (k + d)) c (if l < limbs j ((k + d + 14) / 48) then 2 * l + 1 else 2 * l) * (↑(k + 1) ^ d * …) else 0) = coef j c d k * (if side = 0 then -1 / 4 else 1 / 4) ^ k
  rw [mem_range] at hk
  --> hk : k < n + 2 - d
  have lt (l) : word j (k + d) l ∈ range 8 := by rw [mem_range, word]; /-> ⊢ (if l < limbs j ((k + d + 14) / 48) then min 7 (l + (k + d) / (24 * turns)) else 7) < 8 -/ split_ifs <;> omega
  rw [sum_comm]
  --> ⊢ (∑ y ∈ …, ∑ x ∈ range 8, if word j (k + d) y = x then T j (place (k + d)) c (if y < limbs j ((k + d + 14) / 48) then 2 * y + 1 else 2 * y) * … else 0) = …
  simp only [sum_ite_eq, lt, if_true]
  --> ⊢ ∑ x ∈ …, T j (place (k + d)) c (if x < limbs j ((k + d + 14) / 48) then 2 * x + 1 else 2 * x) * … = …
  rw [← sum_mul, (V.split_coef le_rfl (by omega)).sum, ← mul_assoc]
  --> ⊢ T j (place (k + d)) c 0 * ↑(k + 1) ^ d * … = …
  congr 1
  --> ⊢ T j (place (k + d)) c 0 * ↑(k + 1) ^ d = coef j c d k
  interval_cases d <;> simp [coef_zero, coef_succ]

/-- `16 lam ^ 2 (D - 1) (D - 2)` of series `c`, where `D = r d/dr`. -/
def radialOp (j c : ℕ) (x : ℝ) : ℝ := (1 - lam j ^ 2 * x ^ 2) ^ 2 * value j c 2 x -
  (2 * lam j ^ 2 * x + 12 * lam j) * (1 - lam j ^ 2 * x ^ 2) * value j c 1 x + 32 * lam j ^ 2 * value j c 0 x

lemma Valid.residual (V : Valid j) (hn : n ≤ 40000) (hb : ∀ c < 2, ∀ d < 3, ∀ k < n + 2 - d, |coef j c d k| ≤ 10 ^ 20)
    (hl : j ≠ 0 → 0 ≤ lam j ∧ lam j ≤ 1) {c : ℕ} (hc : c < 2) {x : ℝ} (hx : |x| ≤ 1 / 4) :
    |(if j = 0 then (1 + 4 * x) * value j c 2 x else radialOp j c x) -
      source j c * (1 / 2) ^ c * (value j 0 0 x * value j (1 - c) 0 x)| ≤ delta / 16 := by
  have S (c d) (hc : c < 2) (hd : d < 3) : Sums n x (.mk (coef j c d)) (value j c d x) (2 * 10 ^ 20) := by
    simpa only [coeff_mk, value] using sums_of_bound (n := n) (N := n + 2 - d) (f := .mk (coef j c d)) (B := 10 ^ 20) (by omega) hx
      (by norm_num) (by simpa only [coeff_mk] using hb c hc d hd)
  have s0 := S c 0 hc (by omega)
  --> s0 : Sums n x (PowerSeries.mk (coef j c 0)) (value j c 0 x) (2 * 10 ^ 20)
  have s1 := S c 1 hc (by omega)
  --> s1 : Sums n x (PowerSeries.mk (coef j c 1)) (value j c 1 x) (2 * 10 ^ 20)
  have s2 := S c 2 hc (by omega)
  --> s2 : Sums n x (PowerSeries.mk (coef j c 2)) (value j c 2 x) (2 * 10 ^ 20)
  have sq := ((S 0 0 two_pos (by omega)).mul hn (S (1 - c) 0 (by omega) (by omega))).smul (-(source j c * (1 / 2) ^ c)) (by
    --> ⊢ |(-(source j c * (1 / 2) ^ c))| ≤ 32
    by_cases h : j = 0
    --> h : j = 0
    · interval_cases c <;> norm_num [source, h]
    --> h : ¬j = 0
    · have := pow_le_one₀ (n := 2) (hl h).1 (hl h).2
      --> this : lam j ^ 2 ≤ 1
      rw [abs_le]; /-> ⊢ -32 ≤ -(source j c * (1 / 2) ^ c) ∧ -(source j c * (1 / 2) ^ c) ≤ 32 -/ interval_cases c <;> norm_num [source, h, -sq_le_one_iff_abs_le_one] <;> constructor <;> linarith [sq_nonneg (lam j)])
  --> sq : Sums n x (C (-(source j c * (1 / 2) ^ c)) * (PowerSeries.mk (coef j 0 0) * PowerSeries.mk (coef j (1 - c) 0))) (-(source j c * (1 / 2) ^ c) * (value j 0 0 x * value j (1 - c) 0 x)) (32 * (80001 * (2 * 10 ^ 20) * (2 * 10 ^ 20)))
  have recur (k) (hk : k < n) : ∑ i ∈ range 5, band j (k + 2) i * coef j c 0 (k + 2 - i) =
      source j c * (1 / 2) ^ c * coeff k (.mk (coef j 0 0) * .mk (coef j (1 - c) 0) : ℝ⟦X⟧) := by
    simp only [coeff_mul, Nat.sum_antidiagonal_eq_sum_range_succ_mk, coeff_mk, coef_zero]
    --> ⊢ ∑ x ∈ range 5, band j (k + 2) x * T j (place (k + 2 - x)) c 0 = source j c * (1 / 2) ^ c * ∑ x ∈ range k.succ, T j (place x) 0 0 * T j (place (k - x)) (1 - c) 0
    rw [V.recurrence hc (by omega) (by omega), mul_right_comm, mul_assoc, sum_mul]; /-> ⊢ source j c * ∑ x ∈ range (k + 2 - 1), prodAt j c (place x) (place (k + 2 - 2 - x)) = source j c * ∑ i ∈ range k.succ, T j (place i) 0 0 * T j (place (k - i)) (1 - c) 0 * (1 / 2) ^ c -/ rfl
  have p0 : (0 : ℝ) ≤ (1 / 4) ^ n := by positivity
  generalize (.mk (coef j 0 0) * .mk (coef j (1 - c) 0) : ℝ⟦X⟧) = Q at sq recur
  --> Q : ℝ⟦X⟧;  sq : Sums n x (C (-(source j c * (1 / 2) ^ c)) * Q) … …
  --> recur : ∀ k < n, ∑ i ∈ range 5, band j (k + 2) i * coef j c 0 (k + 2 - i) = source j c * (1 / 2) ^ c * (coeff k) Q
  generalize source j c * (1 / 2) ^ c = σ at *
  --> σ : ℝ;  sq : Sums n x (C (-σ) * Q) (-σ * …) …
  --> recur : ∀ k < n, ∑ i ∈ range 5, band j (k + 2) i * coef j c 0 (k + 2 - i) = σ * (coeff k) Q
  --> ⊢ |… - σ * …| ≤ delta / 16
  split_ifs with h
  --> h : j = 0  ⊢ |(1 + 4 * x) * value j c 2 x - σ * (value j 0 0 x * value j (1 - c) 0 x)| ≤ delta / 16
  · refine le_trans (le_of_eq (congrArg _ (by ring))) ((((s2.add ((s2.smul 4 (by norm_num)).shift hx)).add sq).zero
      fun k hk => ?_).trans (by rw [delta]; /-> ⊢ (2 * 10 ^ 20 + 32 * (2 * 10 ^ 20) + 32 * (80001 * (2 * 10 ^ 20) * (2 * 10 ^ 20))) * (1 / 4) ^ n ≤ 10 ^ 50 * (1 / 4) ^ n / 16 -/ linarith only [p0]))
    --> k : ℕ;  hk : k < n
    --> ⊢ (coeff k) (PowerSeries.mk (coef j c 2) + X * (C 4 * PowerSeries.mk (coef j c 2)) + C (-σ) * Q) = 0
    have := recur k hk
    --> this : ∑ i ∈ range 5, band j (k + 2) i * coef j c 0 (k + 2 - i) = σ * (coeff k) Q
    cases k <;> simp only [map_add, coeff_C_mul, coeff_succ_X_mul, coeff_zero_X_mul, coeff_mk, coef_succ] <;>
      rw [neg_mul, ← this] <;> simp [sum_range_succ, band, h] <;> ring
  --> h : ¬j = 0  ⊢ |radialOp j c x - σ * (value j 0 0 x * value j (1 - c) 0 x)| ≤ delta / 16
  · have b (k : ℕ) : 0 ≤ lam j ^ k ∧ lam j ^ k ≤ 1 := ⟨pow_nonneg (hl h).1 k, pow_le_one₀ (hl h).1 (hl h).2⟩
    have small (a : ℝ) (k : ℕ) (ha : |a| ≤ 32 := by norm_num) : |a * lam j ^ k| ≤ 32 := by
      rw [abs_mul, abs_of_nonneg (b k).1]; /-> ⊢ |a| * lam j ^ k ≤ 32 -/ exact (mul_le_of_le_one_right (abs_nonneg _) (b k).2).trans ha
    have t3 := (s1.smul _ (small 2 4)).add ((s2.smul _ (small 1 4)).shift hx)
    --> t3 : Sums n x (C (2 * lam j ^ 4) * PowerSeries.mk (coef j c 1) + X * (C (1 * lam j ^ 4) * PowerSeries.mk (coef j c 2))) (2 * lam j ^ 4 * value j c 1 x + x * (1 * lam j ^ 4 * value j c 2 x)) (32 * (2 * 10 ^ 20) + 32 * (2 * 10 ^ 20))
    have t2 := ((s2.smul _ (small (-2) 2)).add (s1.smul _ (small 12 3))).add (t3.shift hx)
    have t1 := (s1.smul _ (small (-2) 2)).add (t2.shift hx)
    have t0 := ((s2.add (s1.smul _ (small (-12) 1))).add (s0.smul _ (small 32 2))).add (t1.shift hx)
    refine le_trans (le_of_eq (congrArg _ (by rw [radialOp]; ring))) (((t0.add sq).zero fun k hk => ?_).trans
      (by rw [delta]; /-> ⊢ (2 * 10 ^ 20 + 32 * (2 * 10 ^ 20) + 32 * (2 * 10 ^ 20) + (32 * (2 * 10 ^ 20) + (32 * (2 * 10 ^ 20) + 32 * (2 * 10 ^ 20) + (32 * (2 * 10 ^ 20) + 32 * (2 * 10 ^ 20)))) + 32 * (80001 * (2 * 10 ^ 20) * (2 * 10 ^ 20))) * (1 / 4) ^ n ≤ 10 ^ 50 * (1 / 4) ^ n / 16 -/ linarith only [p0]))
    --> k : ℕ;  hk : k < n  ⊢ (long)
    have := recur k hk
    --> this : ∑ i ∈ range 5, band j (k + 2) i * coef j c 0 (k + 2 - i) = σ * (coeff k) Q  ⊢ (long)
    rcases k with _ | _ | _ | _ | k <;> simp only [map_add, coeff_C_mul, coeff_succ_X_mul, coeff_zero_X_mul, coeff_mk, coef_succ] <;>
      rw [neg_mul σ, ← this] <;> simp [sum_range_succ, band, h] <;> ring

end Bos
end

/-! ## The pieces as functions of the radius -/

noncomputable section
namespace Bos
open Finset Numerics
set_option maxRecDepth 10000

def first (c d : ℕ) (r : ℝ) : ℝ := value 0 c d ((r - 3 / 4) / 3) / 3 ^ d

/-- The inverse of `r = m ((1 + l x) / (1 - l x)) ^ 2`. -/
def koebe (l m r : ℝ) : ℝ := (√(r / m) - 1) / (√(r / m) + 1) / l

lemma koebe_deriv {l m r : ℝ} (hl : 0 < l) (hm : 0 < m) (hr : 0 < r) :
    HasDerivAt (koebe l m) ((1 - l ^ 2 * koebe l m r ^ 2) / (4 * l * r)) r := by
  have z := ((hasDerivAt_id' r).div_const m).sqrt (by positivity)
  --> z : HasDerivAt (fun y => √(y / m)) (1 / m / (2 * √(r / m))) r
  refine (((z.sub_const 1).fun_div (z.add_const 1) (by positivity)).div_const l).congr_deriv ?_
  --> ⊢ (1 / m / (2 * √(r / m)) * (√(r / m) + 1) - (√(r / m) - 1) * (1 / m / (2 * √(r / m)))) / (√(r / m) + 1) ^ 2 / l = (1 - l ^ 2 * koebe l m r ^ 2) / (4 * l * r)
  have e : r = m * √(r / m) ^ 2 := by rw [Real.sq_sqrt (by positivity)]; /-> ⊢ r = m * (r / m) -/ field_simp
  have p : 0 < √(r / m) := by positivity
  rw [koebe]
  --> ⊢ … = (1 - l ^ 2 * ((√(r / m) - 1) / (√(r / m) + 1) / l) ^ 2) / (4 * l * r)
  generalize √(r / m) = s at e p
  --> s : ℝ;  e : r = m * s ^ 2;  p : 0 < s
  --> ⊢ (1 / m / (2 * s) * (s + 1) - (s - 1) * (1 / m / (2 * s))) / (s + 1) ^ 2 / l = (1 - l ^ 2 * ((s - 1) / (s + 1) / l) ^ 2) / (4 * l * r)
  rw [e]; field_simp; /-> ⊢ s * (s + 1 - (s - 1)) * 4 = 2 * ((s + 1) ^ 2 - (s - 1) ^ 2) -/ ring

lemma koebe_ends {l a : ℝ} (l0 : 0 < l) (l1 : l ≤ 1) (ha : 0 < a) :
    koebe l (a * ((4 + l) / (4 - l)) ^ 2) a = -1 / 4 ∧ koebe l (a * ((4 + l) / (4 - l)) ^ 2) (a * ((4 + l) / (4 - l)) ^ 4) = 1 / 4 := by
  have : 0 < 4 - l := by linarith
  unfold koebe
  --> ⊢ (√(a / (a * ((4 + l) / (4 - l)) ^ 2)) - 1) / (√(a / (a * ((4 + l) / (4 - l)) ^ 2)) + 1) / l = -1 / 4 ∧ (√(a * ((4 + l) / (4 - l)) ^ 4 / (a * ((4 + l) / (4 - l)) ^ 2)) - 1) / (√(a * ((4 + l) / (4 - l)) ^ 4 / (a * ((4 + l) / (4 - l)) ^ 2)) + 1) / l = 1 / 4
  rw [show a / (a * ((4 + l) / (4 - l)) ^ 2) = ((4 - l) / (4 + l)) ^ 2 by field_simp,
    show a * ((4 + l) / (4 - l)) ^ 4 / (a * ((4 + l) / (4 - l)) ^ 2) = ((4 + l) / (4 - l)) ^ 2 by field_simp,
    Real.sqrt_sq (by positivity), Real.sqrt_sq (by positivity)]
  --> ⊢ ((4 - l) / (4 + l) - 1) / ((4 - l) / (4 + l) + 1) / l = -1 / 4 ∧ ((4 + l) / (4 - l) - 1) / ((4 + l) / (4 - l) + 1) / l = 1 / 4
  constructor <;> field_simp <;> ring

lemma koebe_mono {l m : ℝ} (hl : 0 < l) (hm : 0 < m) : Monotone (koebe l m) := fun a b h => by
  --> ⊢ koebe l m a ≤ koebe l m b
  have : √(a / m) ≤ √(b / m) := by gcongr
  exact div_le_div_of_nonneg_right ((div_le_div_iff₀ (by positivity) (by positivity)).2 (by linarith)) hl.le

def later (j : ℕ) (x : ℝ → ℝ) (c : ℕ) : ℕ → ℝ → ℝ
  | 0 => fun r => value j c 0 (x r) / r
  | 1 => fun r => ((1 - lam j ^ 2 * x r ^ 2) * value j c 1 (x r) / (4 * lam j) - value j c 0 (x r)) / r ^ 2
  | _ => fun r => radialOp j c (x r) / (16 * lam j ^ 2) / r ^ 3

def rim (j : ℕ) : ℝ := above j / below j

lemma rim_zero : rim 0 = 3 / 2 := by simp [rim, above, below]

lemma rim_succ (j : ℕ) : rim (j + 1) = rim j * ((4 + lam (j + 1)) / (4 - lam (j + 1))) ^ 4 := by
  simp only [rim, above, below, prod_range_succ, div_pow, div_mul_div_comm, mul_assoc]

def chart (j : ℕ) : ℝ → ℝ := koebe (lam (j + 1)) (rim j * ((4 + lam (j + 1)) / (4 - lam (j + 1))) ^ 2)

/-- The critical number of particles per unit charge is very nearly `1 + surplus`. -/
def surplus : ℝ := ∑ w ∈ range 8, excess w

def edge : ℕ → ℝ
  | 0 => 0
  | j + 1 => if j ≤ J then rim j else rim J + 1

def piece : ℕ → ℕ → ℕ → ℝ → ℝ
  | 0 => first
  | j + 1 => if j < J then later (j + 1) (chart j) else flat surplus

lemma delta_pos : 0 < delta := by unfold delta; /-> ⊢ 0 < 10 ^ 50 * (1 / 4) ^ n -/ positivity

lemma seg_first (V : Valid 0) (hn : n ≤ 40000) (hb : ∀ c < 2, ∀ d < 3, ∀ k < n + 2 - d, |coef 0 c d k| ≤ 10 ^ 20)
    (hv : ∀ c < 2, ∀ d < 2, ∀ x, |x| ≤ 1 / 4 → |value 0 c d x| ≤ 100 * rim 0) : Seg 0 (rim 0) delta first := by
  rw [rim_zero] at hv ⊢
  --> hv : ∀ c < 2, ∀ d < 2, ∀ (x : ℝ), |x| ≤ 1 / 4 → |value 0 c d x| ≤ 100 * (3 / 2)
  --> ⊢ Seg 0 (3 / 2) delta first
  have hx {r : ℝ} (hr : r ∈ Set.Icc 0 (3 / 2)) : |(r - 3 / 4) / 3| ≤ 1 / 4 := by rw [abs_le]; /-> ⊢ -(1 / 4) ≤ (r - 3 / 4) / 3 ∧ (r - 3 / 4) / 3 ≤ 1 / 4 -/ constructor <;> linarith only [hr.1, hr.2]
  have der (c d r) (hd : d < 2) : HasDerivAt (first c d) (first c (d + 1) r) r :=
    (((value_deriv 0 c hd _).comp r (((hasDerivAt_id' r).sub_const _).div_const 3)).div_const _).congr_deriv (by rw [first]; /-> c d : ℕ;  r : ℝ;  hd : d < 2  ⊢ value 0 c (d + 1) ((r - 3 / 4) / 3) * (1 / 3) / 3 ^ d = value 0 c (d + 1) ((r - 3 / 4) / 3) / 3 ^ (d + 1) -/ ring)
  refine ⟨fun c r _ => ⟨der c 0 r two_pos, der c 1 r one_lt_two, by unfold first; fun_prop⟩, fun c hc r hr => ?_, fun r hr => ?_⟩
  --> c : ℕ;  hc : c < 2;  r : ℝ;  hr : r ∈ Set.Icc 0 (3 / 2)
  --> ⊢ |first c 0 r| ≤ 1000 ∧ |first c 1 r| ≤ 1000
  · simp only [first, abs_le]
    --> ⊢ (-1000 ≤ value 0 c 0 ((r - 3 / 4) / 3) / 3 ^ 0 ∧ value 0 c 0 ((r - 3 / 4) / 3) / 3 ^ 0 ≤ 1000) ∧ -1000 ≤ value 0 c 1 ((r - 3 / 4) / 3) / 3 ^ 1 ∧ value 0 c 1 ((r - 3 / 4) / 3) / 3 ^ 1 ≤ 1000
    constructorm* _ ∧ _ <;> linarith only [abs_le.1 (hv c hc 0 two_pos _ (hx hr)), abs_le.1 (hv c hc 1 one_lt_two _ (hx hr))]
  --> r : ℝ;  hr : r ∈ Set.Icc 0 (3 / 2)
  --> ⊢ |r * first 0 2 r - 2 * first 0 0 r * first 1 0 r| ≤ delta ∧ |r * first 1 2 r + first 0 0 r ^ 2| ≤ delta
  · have a := V.residual hn hb (by simp) two_pos (hx hr)
    --> a : |(if 0 = 0 then (1 + 4 * ((r - 3 / 4) / 3)) * value 0 0 2 ((r - 3 / 4) / 3) else radialOp 0 0 ((r - 3 / 4) / 3)) - source 0 0 * (1 / 2) ^ 0 * (value 0 0 0 ((r - 3 / 4) / 3) * value 0 (1 - 0) 0 ((r - 3 / 4) / 3))| ≤ delta / 16
    have b := V.residual hn hb (by simp) one_lt_two (hx hr)
    --> b : |(if 0 = 0 then (1 + 4 * ((r - 3 / 4) / 3)) * value 0 1 2 ((r - 3 / 4) / 3) else radialOp 0 1 ((r - 3 / 4) / 3)) - source 0 1 * (1 / 2) ^ 1 * (value 0 0 0 ((r - 3 / 4) / 3) * value 0 (1 - 1) 0 ((r - 3 / 4) / 3))| ≤ delta / 16
    simp only [source, if_true, one_ne_zero, if_false, Nat.sub_zero, Nat.sub_self, first, abs_le] at a b ⊢
    --> a : -(delta / 16) ≤ … - 24 * 1 * (1 / 2) ^ 0 * (value 0 0 0 ((r - 3 / 4) / 3) * value 0 1 0 ((r - 3 / 4) / 3)) ∧ (1 + 4 * ((r - 3 / 4) / 3)) * value 0 0 2 ((r - 3 / 4) / 3) - 24 * 1 * (1 / 2) ^ 0 * (value 0 0 0 ((r - 3 / 4) / 3) * value 0 1 0 ((r - 3 / 4) / 3)) ≤ delta / 16
    --> b : -(delta / 16) ≤ … - 24 * -1 * (1 / 2) ^ 1 * (value 0 0 0 ((r - 3 / 4) / 3) * value 0 0 0 ((r - 3 / 4) / 3)) ∧ (1 + 4 * ((r - 3 / 4) / 3)) * value 0 1 2 ((r - 3 / 4) / 3) - 24 * -1 * (1 / 2) ^ 1 * (value 0 0 0 ((r - 3 / 4) / 3) * value 0 0 0 ((r - 3 / 4) / 3)) ≤ delta / 16
    --> ⊢ (long)
    constructorm* _ ∧ _ <;> linarith only [a, b, delta_pos]

lemma seg_later {j : ℕ} {lo hi : ℝ} {x : ℝ → ℝ} (V : Valid j) (hj : j ≠ 0) (hn : n ≤ 40000) (l0 : 1 / 16 ≤ lam j) (l1 : lam j ≤ 1)
    (h1 : 1 ≤ lo) (dx : ∀ r > 0, HasDerivAt x ((1 - lam j ^ 2 * x r ^ 2) / (4 * lam j * r)) r)
    (hx : ∀ r ∈ Set.Icc lo hi, |x r| ≤ 1 / 4) (hb : ∀ c < 2, ∀ d < 3, ∀ k < n + 2 - d, |coef j c d k| ≤ 10 ^ 20)
    (hv : ∀ c < 2, ∀ d < 2, ∀ x, |x| ≤ 1 / 4 → |value j c d x| ≤ 100 * lo) : Seg lo hi delta (later j x) := by
  have lp : 0 < lam j := by linarith only [l0]
  refine ⟨fun c r hr => ?_, fun c hc r hr => ?_, fun r hr => ?_⟩
  --> c : ℕ;  r : ℝ;  hr : r ≥ lo
  --> ⊢ HasDerivAt (later j x c 0) (later j x c 1 r) r ∧ HasDerivAt (later j x c 1) (later j x c 2 r) r ∧ ContinuousAt (later j x c 2) r
  · have r0 : 0 < r := by linarith only [hr, h1]
    have d := dx r r0
    --> d : HasDerivAt x ((1 - lam j ^ 2 * x r ^ 2) / (4 * lam j * r)) r
    have v0 := (value_deriv j c two_pos _).comp r d
    --> v0 : HasDerivAt (value j c 0 ∘ x) (value j c (0 + 1) (x r) * ((1 - lam j ^ 2 * x r ^ 2) / (4 * lam j * r))) r
    have v1 := (value_deriv j c one_lt_two _).comp r d
    --> v1 : HasDerivAt (value j c 1 ∘ x) (value j c (1 + 1) (x r) * ((1 - lam j ^ 2 * x r ^ 2) / (4 * lam j * r))) r
    have := d.continuousAt
    --> this : ContinuousAt x r
    refine ⟨(v0.fun_div (hasDerivAt_id' r) r0.ne').congr_deriv ?_, (((((((d.fun_pow 2).const_mul _).const_sub 1).fun_mul
      v1).div_const _).fun_sub v0).fun_div (hasDerivAt_pow 2 r) (by positivity)).congr_deriv ?_, ?_⟩
    --> ⊢ (value j c (0 + 1) (x r) * ((1 - lam j ^ 2 * x r ^ 2) / (4 * lam j * r)) * r - (value j c 0 ∘ x) r * 1) / r ^ 2 = later j x c 1 r
    · simp only [later, Function.comp_apply]; /-> ⊢ (… - value j c 0 (x r) * 1) / r ^ 2 = ((1 - lam j ^ 2 * x r ^ 2) * value j c 1 (x r) / (4 * lam j) - value j c 0 (x r)) / r ^ 2 -/ field_simp
    · simp only [later, Function.comp_apply, radialOp]; push_cast; field_simp; ring
    --> ⊢ ContinuousAt (later j x c 2) r
    · simp only [later, radialOp]; /-> ⊢ ContinuousAt (fun r => ((1 - lam j ^ 2 * x r ^ 2) ^ 2 * value j c 2 (x r) - (2 * lam j ^ 2 * x r + 12 * lam j) * (1 - lam j ^ 2 * x r ^ 2) * value j c 1 (x r) + 32 * lam j ^ 2 * value j c 0 (x r)) / (16 * lam j ^ 2) / r ^ 3) r -/ fun_prop (disch := positivity)
  --> c : ℕ;  hc : c < 2;  r : ℝ;  hr : r ∈ Set.Icc lo hi
  --> ⊢ |later j x c 0 r| ≤ 1000 ∧ |later j x c 1 r| ≤ 1000
  · have r1 := h1.trans hr.1
    --> r1 : 1 ≤ r
    have r0 : 0 < r := by linarith only [r1]
    have b (d hd) := (hv c hc d hd _ (hx r hr)).trans (mul_le_mul_of_nonneg_left hr.1 (by norm_num))
    --> b : ∀ d < 2, |value j c d (x r)| ≤ 100 * r
    have w : |1 - lam j ^ 2 * x r ^ 2| ≤ 1 := abs_sub_le_of_nonneg_of_le zero_le_one le_rfl (by positivity)
      (mul_le_one₀ (pow_le_one₀ lp.le l1) (sq_nonneg _) ((sq_le_one_iff_abs_le_one _).2 (by linarith only [hx r hr])))
    simp only [later, abs_div, abs_pow, abs_of_pos r0]
    --> ⊢ |value j c 0 (x r)| / r ≤ 1000 ∧ |(1 - lam j ^ 2 * x r ^ 2) * value j c 1 (x r) / (4 * lam j) - value j c 0 (x r)| / r ^ 2 ≤ 1000
    rw [div_le_iff₀ r0, div_le_iff₀ (by positivity)]
    --> ⊢ |value j c 0 (x r)| ≤ 1000 * r ∧ … ≤ 1000 * r ^ 2
    refine ⟨by linarith only [b 0 two_pos, r0], ?_⟩
    --> ⊢ |(1 - lam j ^ 2 * x r ^ 2) * value j c 1 (x r) / (4 * lam j) - value j c 0 (x r)| ≤ 1000 * r ^ 2
    grw [abs_sub, abs_div, abs_mul, abs_of_pos (show 0 < 4 * lam j by positivity), w, b 0 two_pos, b 1 one_lt_two, ← l0]
    --> ⊢ 1 * (100 * r) / (4 * (1 / 16)) + 100 * r ≤ 1000 * r ^ 2
    linear_combination 1000 * r * r1 + 500 * r0.le
  --> r : ℝ;  hr : r ∈ Set.Icc lo hi
  --> ⊢ |r * later j x 0 2 r - 2 * later j x 0 0 r * later j x 1 0 r| ≤ delta ∧ |r * later j x 1 2 r + later j x 0 0 r ^ 2| ≤ delta
  · have r1 := h1.trans hr.1
    --> r1 : 1 ≤ r
    have r0 : 0 < r := by linarith only [r1]
    have one : 1 ≤ (16 * lam j * r) ^ 2 := one_le_pow₀ (by nlinarith only [l0, r1])
    have key {a b : ℝ} (h : |a| ≤ delta / 16) (e : (16 * lam j * r) ^ 2 * b = 16 * a) : |b| ≤ delta := by
      apply abs_le_of_mul one <;> linarith only [e, abs_le.1 h]
    refine ⟨key (V.residual hn hb (fun _ => ⟨lp.le, l1⟩) two_pos (hx r hr)) ?_,
      key (V.residual hn hb (fun _ => ⟨lp.le, l1⟩) one_lt_two (hx r hr)) ?_⟩ <;>
      simp only [source, hj, if_true, one_ne_zero, if_false, Nat.sub_zero, Nat.sub_self, later] <;> field_simp <;> ring

theorem bounds (h : Facts) (t0 : 0.2 ≤ surplus) (t1 : surplus ≤ 0.3) {lo hi : ℝ} (l0 : 0 ≤ lo) (h0 : 0 ≤ hi)
    (hlo : lo * (1 + surplus + error) ≤ 1) (hhi : 1 ≤ hi * (1 + surplus - error)) : Claim lo ∧ ¬Claim hi := by
  obtain ⟨⟨pos, toom⟩, ⟨n0, n1, J0, J1⟩, hl, step, bound, size, sup, ⟨mid, repel⟩, join, zero, ⟨k0, k1⟩, err, -⟩ := h
  --> pos : 0 < common
  --> toom : ∀ r < 96, ∀ a < 48, ∀ b < 48, ∑ t ∈ range 95, L r t * weight t * E t a * E t b = if a + b = r then common else 0
  --> n0 : 800 ≤ n;  n1 : n ≤ 40000;  J0 : 1 ≤ J;  J1 : J < 99
  --> hl : ∀ j < J, 1 / 16 ≤ lam (j + 1) ∧ lam (j + 1) ≤ 1
  --> step : ∀ j < J + 1, ∀ B < (n + 15) / 48, limbs j (B + 1) ≤ limbs j B
  --> bound : ∀ j < J + 1, ∀ c < 2, ∀ d < 3, ∀ k < n + 2 - d, |coef j c d k| ≤ 10 ^ 20
  --> size : 3 ≤ above J / below J ∧ above J / below J + 1 ≤ 1000000000
  --> sup : ∀ j < J + 1, ∀ c < 2, ∀ d < 2, ∑ k ∈ range (n + 2 - d), |coef j c d k| * (1 / 4) ^ k ≤ 100 * (above (j - 1) / below (j - 1))
  --> mid : middle ≤ 3.3;  repel : 5e-2 * middle ≤ coef 1 1 0 0
  --> join : ∀ j < J + 1, ∀ c < 2, ∀ d < 2, |mismatch j c d| ≤ delta
  --> zero : ∀ c < 2, |∑ w ∈ range 8, (ending 0 c 0 0 w + ↑(if w = 0 then c else 0))| ≤ delta
  --> k0 : digits ≤ 100000;  k1 : (1 / 10) ^ digits ≤ delta;  err : 10 ^ 94 * delta ≤ error
  have V (j) (hj : j ≤ J) : Valid j := ⟨pos, toom, step j (by omega)⟩
  have d0 := delta_pos
  --> d0 : 0 < delta
  have d1 : delta ≤ 1e-130 := by
    grw [delta, pow_le_pow_of_le_one (by norm_num) (by norm_num) (show 2 * 200 ≤ n by omega), pow_mul]; /-> ⊢ 10 ^ 50 * ((1 / 4) ^ 2) ^ 200 ≤ 1e-130 -/ norm_num
  have lp (j) (hj : j < J) : 0 < lam (j + 1) := by linarith only [(hl j hj).1]
  have ratio (j) (hj : j < J) : 1 ≤ (4 + lam (j + 1)) / (4 - lam (j + 1)) := by
    rw [one_le_div] <;> linarith only [hl j hj]
  have one (j) (hj : j ≤ J) : 1 ≤ rim j := by
    induction j with
    --> hj : 0 ≤ J  ⊢ 1 ≤ rim 0
    | zero => norm_num [rim_zero]
    --> ih : j ≤ J → 1 ≤ rim j;  hj : j + 1 ≤ J  ⊢ 1 ≤ rim (j + 1)
    | succ j ih => rw [rim_succ]; /-> ⊢ 1 ≤ rim j * ((4 + lam (j + 1)) / (4 - lam (j + 1))) ^ 4 -/ exact one_le_mul_of_one_le_of_one_le (ih (by omega)) (one_le_pow₀ (ratio j hj))
  have rp (j) (hj : j ≤ J) : 0 < rim j := one_pos.trans_le (one j hj)
  have mp (j) (hj : j < J) := mul_pos (rp j hj.le) (pow_pos (one_pos.trans_le (ratio j hj)) 2)
  --> mp : ∀ j < J, 0 < rim j * ((4 + lam (j + 1)) / (4 - lam (j + 1))) ^ 2
  have e1 (j) (hj : j ≤ J) : edge (j + 1) = rim j := if_pos hj
  have e2 : edge (J + 1 + 1) = rim J + 1 := if_neg (by omega)
  have p1 (j) (hj : j < J) : piece (j + 1) = later (j + 1) (chart j) := if_pos hj
  have p2 : piece (J + 1) = flat surplus := if_neg (by omega)
  have ends (j) (hj : j < J) : chart j (rim j) = -1 / 4 ∧ chart j (rim (j + 1)) = 1 / 4 := by
    rw [rim_succ]; /-> ⊢ chart j (rim j) = -1 / 4 ∧ chart j (rim j * ((4 + lam (j + 1)) / (4 - lam (j + 1))) ^ 4) = 1 / 4 -/ exact koebe_ends (lp j hj) (hl j hj).2 (rp j hj.le)
  have M : Mesh (J + 1) edge := ⟨by omega, rfl, fun j hj => by
    --> j : ℕ;  hj : j ≤ J + 1  ⊢ edge j ≤ edge (j + 1)
    rcases j with _ | j
    --> hj : 0 ≤ J + 1  ⊢ edge 0 ≤ edge (0 + 1)
    · rw [e1 0 J.zero_le]; /-> ⊢ edge 0 ≤ rim 0 -/ exact (rp 0 J.zero_le).le
    --> hj : j + 1 ≤ J + 1  ⊢ edge (j + 1) ≤ edge (j + 1 + 1)
    rcases (show j ≤ J by omega).eq_or_lt with rfl | lt
    --> hj : J + 1 ≤ J + 1  ⊢ edge (J + 1) ≤ edge (J + 1 + 1)
    · rw [e2, e1 _ le_rfl]; /-> ⊢ rim J ≤ rim J + 1 -/ linarith only
    --> lt : j < J
    · rw [e1 j lt.le, e1 _ lt, rim_succ]; /-> ⊢ rim j ≤ rim j * ((4 + lam (j + 1)) / (4 - lam (j + 1))) ^ 4 -/ exact le_mul_of_one_le_right (rp j lt.le).le (one_le_pow₀ (ratio j lt)),
    by rw [e2]; /-> ⊢ rim J + 1 ≤ 1e9 -/ exact size.2.trans (by norm_num)⟩
  have hv (j) (hj : j ≤ J) (c) (hc : c < 2) (d) (hd : d < 2) (x) (hx : |x| ≤ 1 / 4) : |value j c d x| ≤ 100 * rim (j - 1) :=
    (value_le j c d hx).trans (sup j (by omega) c hc d hd)
  have seg (j) (hj : j ≤ J + 1) : Seg (edge j) (edge (j + 1)) delta (piece j) := by
    rcases j with _ | j
    --> hj : 0 ≤ J + 1  ⊢ Seg (edge 0) (edge (0 + 1)) delta (piece 0)
    · rw [e1 0 J.zero_le]; /-> ⊢ Seg (edge 0) (rim 0) delta (piece 0) -/ exact seg_first (V 0 J.zero_le) n1 (bound 0 (by omega)) (hv 0 J.zero_le)
    --> hj : j + 1 ≤ J + 1  ⊢ Seg (edge (j + 1)) (edge (j + 1 + 1)) delta (piece (j + 1))
    rcases (show j ≤ J by omega).eq_or_lt with rfl | lt
    --> hj : J + 1 ≤ J + 1  ⊢ Seg (edge (J + 1)) (edge (J + 1 + 1)) delta (piece (J + 1))
    · rw [p2]
      --> ⊢ Seg (edge (J + 1)) (edge (J + 1 + 1)) delta (flat surplus)
      refine ⟨fun c r _ => ⟨hasDerivAt_const r _, hasDerivAt_const r _, continuousAt_const⟩, fun c hc r _ => ?_, by simp [flat, d0.le]⟩
      --> c : ℕ;  hc : c < 2;  r : ℝ;  x✝ : r ∈ Set.Icc (edge (J + 1)) (edge (J + 1 + 1))
      --> ⊢ |flat surplus c 0 r| ≤ 1000 ∧ |flat surplus c 1 r| ≤ 1000
      interval_cases c <;> simp [flat]
      --> hc : 1 < 2  ⊢ |surplus| ≤ 1000
      rw [abs_le]; /-> ⊢ -1000 ≤ surplus ∧ surplus ≤ 1000 -/ constructor <;> linarith only [t0, t1]
    --> lt : j < J
    · rw [e1 j lt.le, e1 _ lt, p1 j lt]
      --> ⊢ Seg (rim j) (rim j.succ) delta (later (j + 1) (chart j))
      refine seg_later (V _ lt) (by omega) n1 (hl j lt).1 (hl j lt).2 (one j lt.le) (fun r => koebe_deriv (lp j lt) (mp j lt))
        (fun r hr => ?_) (bound _ (by omega)) (hv _ lt)
      --> r : ℝ;  hr : r ∈ Set.Icc (rim j) (rim j.succ)  ⊢ |chart j r| ≤ 1 / 4
      have mono : Monotone (chart j) := koebe_mono (lp j lt) (mp j lt)
      rw [abs_le]; /-> ⊢ -(1 / 4) ≤ chart j r ∧ chart j r ≤ 1 / 4 -/ constructor <;> linarith only [mono hr.1, mono hr.2, ends j lt]
  have below0 : below J ≠ 0 := fun e => (rp J le_rfl).ne' (by rw [rim, e, div_zero])
  -- `Jets j side r`: the numbers for this end of piece `j` are the jets of its functions at `r`.
  let Jets (j side : ℕ) (r : ℝ) : Prop := (∀ d, divisor j d ≠ 0) ∧ ∀ c,
    (∑ w ∈ range 8, jet j c 0 side w) / divisor j 0 = r * piece j c 0 r ∧
    (∑ w ∈ range 8, jet j c 1 side w) / divisor j 1 = r * (r * piece j c 1 r + piece j c 0 r)
  have jets0 : Jets 0 1 (rim 0) := by
    refine ⟨by simp [divisor], fun c => ?_⟩
    --> c : ℕ
    --> ⊢ (∑ w ∈ range 8, jet 0 c 0 1 w) / divisor 0 0 = rim 0 * piece 0 c 0 (rim 0) ∧ (∑ w ∈ range 8, jet 0 c 1 1 w) / divisor 0 1 = rim 0 * (rim 0 * piece 0 c 1 (rim 0) + piece 0 c 0 (rim 0))
    simp only [jet, divisor, if_true, sum_add_distrib, ← mul_sum, (V 0 J.zero_le).ending c two_pos, (V 0 J.zero_le).ending c one_lt_two]
    --> ⊢ (3 / 2 * value 0 c 0 (if 1 = 0 then -1 / 4 else 1 / 4) + 3 / 4 * ↑0 * value 0 c 1 (if 1 = 0 then -1 / 4 else 1 / 4)) / 1 = rim 0 * piece 0 c 0 (rim 0) ∧ (3 / 2 * value 0 c 0 (if 1 = 0 then -1 / 4 else 1 / 4) + 3 / 4 * ↑1 * value 0 c 1 (if 1 = 0 then -1 / 4 else 1 / 4)) / 1 = …
    norm_num [piece, first, rim_zero]; /-> ⊢ 3 / 2 * value 0 c 0 (1 / 4) + 3 / 4 * value 0 c 1 (1 / 4) = 3 / 2 * (value 0 c 1 (1 / 4) / 2 + value 0 c 0 (1 / 4)) -/ ring
  have jets1 (j) (hj : j < J) (side r) (r0 : 0 < r) (e : chart j r = if side = 0 then -1 / 4 else 1 / 4) : Jets (j + 1) side r := by
    have := lp j hj
    --> this : 0 < lam (j + 1)
    simp only [Jets, jet, divisor, if_neg (show j + 1 ≠ 0 by omega), if_neg (show j + 1 ≠ J + 1 by omega), ← mul_sum,
      (V (j + 1) hj).ending _ two_pos, (V (j + 1) hj).ending _ one_lt_two, p1 j hj, later, e]
    refine ⟨fun d => by positivity, fun c => ⟨by field_simp, ?_⟩⟩
    --> c : ℕ
    --> ⊢ (1 - lam (j + 1) ^ 2 / 16) ^ 1 * value (j + 1) c 1 (if side = 0 then -1 / 4 else 1 / 4) / (4 * lam (j + 1)) ^ 1 = r * (r * (((1 - lam (j + 1) ^ 2 * (if side = 0 then -1 / 4 else 1 / 4) ^ 2) * value (j + 1) c 1 (if side = 0 then -1 / 4 else 1 / 4) / (4 * lam (j + 1)) - value (j + 1) c 0 (if side = 0 then -1 / 4 else 1 / 4)) / r ^ 2) + value (j + 1) c 0 (if side = 0 then -1 / 4 else 1 / 4) / r)
    split_ifs <;> field_simp <;> ring
  have jets2 : Jets (J + 1) 0 (rim J) := by
    simp only [Jets, jet, divisor, if_neg (show J + 1 ≠ 0 by omega), if_true, ← mul_sum, p2, flat, rim, surplus, one_ne_zero, if_false]
    --> ⊢ (∀ (d : ℕ), below J ≠ 0) ∧ ∀ (c : ℕ), (↑c * above J * ∑ i ∈ range 8, excess i) / below J = above J / below J * (↑c * ∑ i ∈ range 8, excess i) ∧ (↑c * above J * ∑ i ∈ range 8, excess i) / below J = above J / below J * (above J / below J * 0 + ↑c * ∑ i ∈ range 8, excess i)
    exact ⟨fun _ => below0, fun c => by constructor <;> ring⟩
  obtain ⟨u, u1, u2, W, W1, W2, A⟩ := M.approx d0 (by linarith only [d1]) (by rw [e1 0 J.zero_le]; /-> ⊢ 1 ≤ rim 0 -/ exact one 0 J.zero_le)
    (by rw [e1 J le_rfl]; exact size.1) (by rw [e2, e1 J le_rfl]) p2 seg
    (fun j hj c hc => by
      --> j : ℕ;  hj : j < J + 1;  c : ℕ;  hc : c < 2
      --> ⊢ Meet delta (edge (j + 1)) (piece j c) (piece (j + 1) c)
      have a : Jets j 1 (rim j) := by
        rcases j with _ | j
        --> hj : 0 < J + 1  ⊢ Jets 0 1 (rim 0)
        exacts [jets0, jets1 j (by omega) 1 _ (rp _ (by omega)) (ends j (by omega)).2]
      have b : Jets (j + 1) 0 (rim j) := by
        rcases (show j ≤ J by omega).eq_or_lt with rfl | lt
        --> hj : J < J + 1;  a : Jets J 1 (rim J)  ⊢ Jets (J + 1) 0 (rim J)
        exacts [jets2, jets1 j lt 0 _ (rp _ lt.le) (ends j lt).1]
      have e (d) : mismatch j c d = (∑ w ∈ range 8, jet (j + 1) c d 0 w) / divisor (j + 1) d - (∑ w ∈ range 8, jet j c d 1 w) / divisor j d := by
        have := a.1 d; have := b.1 d
        --> this✝ : divisor j d ≠ 0;  this : divisor (j + 1) d ≠ 0
        rw [mismatch, sum_sub_distrib, ← mul_sum, ← mul_sum]; /-> ⊢ (divisor j d * ∑ i ∈ range 8, jet (j + 1) c d 0 i - divisor (j + 1) d * ∑ i ∈ range 8, jet j c d 1 i) / (divisor j d * divisor (j + 1) d) = … -/ field_simp
      rw [e1 j (by omega), Meet, ← (a.2 c).1, ← (a.2 c).2, ← (b.2 c).1, ← (b.2 c).2, ← e, ← e]
      --> ⊢ |mismatch j c 0| ≤ delta ∧ |mismatch j c 1| ≤ delta
      exact ⟨join j hj c hc 0 two_pos, join j hj c hc 1 one_lt_two⟩)
    (fun c hc => by
      --> c : ℕ;  hc : c < 2  ⊢ |piece 0 c 0 0 + ↑c| ≤ delta
      have := zero c hc
      --> this : |∑ w ∈ range 8, (ending 0 c 0 0 w + ↑(if w = 0 then c else 0))| ≤ delta
      rw [sum_add_distrib, (V 0 J.zero_le).ending c two_pos] at this
      --> this : |value 0 c 0 (if 0 = 0 then -1 / 4 else 1 / 4) + ∑ x ∈ range 8, ↑(if x = 0 then c else 0)| ≤ delta
      norm_num [piece, first] at this ⊢; /-> this : |value 0 c 0 (-(1 / 4)) + ↑c| ≤ delta  ⊢ |value 0 c 0 (-(1 / 4)) + ↑c| ≤ delta -/ exact this)
    ⟨1, by omega, middle, by
      --> ⊢ middle ∈ Set.Icc (edge 1) (edge (1 + 1))
      rw [e1 0 J.zero_le, e1 1 J0, rim_succ, rim_zero, middle]
      --> ⊢ 3 / 2 * ((4 + lam 1) / (4 - lam 1)) ^ 2 ∈ Set.Icc (3 / 2) (3 / 2 * ((4 + lam (0 + 1)) / (4 - lam (0 + 1))) ^ 4)
      exact ⟨le_mul_of_one_le_right (by norm_num) (one_le_pow₀ (ratio 0 J0)),
        mul_le_mul_of_nonneg_left (pow_le_pow_right₀ (ratio 0 J0) (by omega)) (by norm_num)⟩, mid, by
      --> ⊢ 5e-2 ≤ piece 1 1 0 middle
      have m : rim 0 * ((4 + lam (0 + 1)) / (4 - lam (0 + 1))) ^ 2 = middle := by rw [rim_zero, middle]
      have m0 := m ▸ mp 0 J0
      --> m0 : 0 < middle
      have : chart 0 middle = 0 := by rw [chart, m, koebe, div_self m0.ne']; /-> ⊢ (√1 - 1) / (√1 + 1) / lam (0 + 1) = 0 -/ simp
      rw [p1 0 J0]; simp only [later, this, le_div_iff₀ m0]
      --> ⊢ 5e-2 * middle ≤ value (0 + 1) 1 0 0
      simpa [value, sum_range_succ'] using repel⟩
  --> u u1 u2 W W1 W2 : ℝ → ℝ;  A : Approx (1 + surplus) (1e30 * delta) (edge (J + 1 + 1)) u u1 u2 W W1 W2
  obtain ⟨m, hm⟩ := A.cert (by positivity) (by linarith only [d1]) (by linarith only [t0]) (by linarith only [t1])
  --> m : ℝ → ℝ;  hm : Cert (1 + surplus) (1e50 * (1e30 * delta)) m
  have le : 1e14 * (1e50 * (1e30 * delta)) ≤ error := by linarith only [err, d0]
  exact ⟨hm.claim (by positivity) (by linarith only [d1]) (by linarith only [t0]) k0 (by linarith only [k1, d0]) (by grw [le, hlo]),
    hm.not_claim (by positivity) (by linarith only [d1]) (by linarith only [t0]) (by linarith only [t1]) (by grw [le]; /-> ⊢ 1 ≤ hi * (1 + surplus - error) -/ exact hhi)⟩

end Bos
end

/-! ## The bounds -/

set_option exponentiation.threshold 1000000

lemma Bos.arithmetic : 0.2 ≤ Bos.surplus ∧ Bos.surplus ≤ 0.3 ∧
    0.828161008497478659698998…(11200 characters) * (1 + Bos.surplus + Numerics.error) ≤ 1 ∧
    1 ≤ 0.828161008497478659698998…(11200 characters) * (1 + Bos.surplus - Numerics.error) := by
  simp only [Bos.surplus, Finset.sum_range_succ, Finset.sum_range_zero, Numerics.excess, Numerics.error, Nat.reduceEqDiff, if_true, if_false]
  norm_num1
  trivial

theorem main : Facts → Claim (0.828161008497478659698998…(11200 characters)) ∧ ¬Claim (0.828161008497478659698998…(11200 characters)) :=
  fun h => Bos.bounds h Bos.arithmetic.1 Bos.arithmetic.2.1 (by norm_num1) (by norm_num1) Bos.arithmetic.2.2.1 Bos.arithmetic.2.2.2
```
